# Removing a proton from C₄H₉OP: bounds proved in Lean

## Problem

I want rigorous lower and upper bounds on the energy that it takes to remove the proton at (-0.854, -3.325, 2.173) from the molecule C₄H₉OP (SMILES CC(O)C1CP1), in hartree. That is the ground-state energy of the C₄H₈OP⁻ that remains minus that of the whole. Both have 56 electrons, and no other nucleus moves. The Hamiltonian is the nonrelativistic Coulomb one, with fixed point nuclei, and each energy includes their repulsion. The Lean file below gives their positions in bohr. Each energy is the infimum over states of every spin, whether or not all the electrons are bound.

## Result

The exact value is between -5.9268 and 17.4989.

## The claim in Lean 4

```lean
import Mathlib

open MeasureTheory

abbrev Space := EuclideanSpace ℝ (Fin 3)

/-- `N` quantum particles: their masses, their potential energy, and a condition on their wave function. -/
structure Particles (N : ℕ) where
  mass : Fin N → ℝ
  potential : (Fin N → Space) → ℝ
  Allowed : ((Fin N → Space) → ℝ) → Prop

def Particles.IsState {N : ℕ} (S : Particles N) (ψ : (Fin N → Space) → ℝ) : Prop :=
  ContDiff ℝ (⊤ : ℕ∞) ψ ∧ HasCompactSupport ψ ∧ S.Allowed ψ ∧ ∫ x, ψ x ^ 2 = 1

noncomputable def kinetic {N : ℕ} (mass : Fin N → ℝ) (ψ : (Fin N → Space) → ℝ)
    (x : Fin N → Space) : ℝ :=
  ∑ i, ∑ k, fderiv ℝ ψ x (Pi.single i (EuclideanSpace.single k 1)) ^ 2 / (2 * mass i)

noncomputable def Particles.energy {N : ℕ} (S : Particles N) (ψ : (Fin N → Space) → ℝ) : ℝ :=
  ∫ x, (kinetic S.mass ψ x + S.potential x * ψ x ^ 2)

noncomputable def Particles.groundEnergy {N : ℕ} (S : Particles N) : ℝ :=
  sInf (S.energy '' {ψ | S.IsState ψ})

/-- The Pauli principle for electrons, of which the first `up` have spin up and the rest spin down. -/
def Pauli {N : ℕ} (up : ℕ) (ψ : (Fin N → Space) → ℝ) : Prop :=
  ∀ i j : Fin N, i ≠ j → (i.val < up ↔ j.val < up) → ∀ x, ψ (x ∘ Equiv.swap i j) = -ψ x

/-- The Coulomb energy of electrons at `x`, among nuclei given as (charge, position). -/
noncomputable def coulomb {N : ℕ} (nuclei : List (ℝ × Space)) (x : Fin N → Space) : ℝ :=
  ∑ i, ((∑ j ∈ Finset.Iio i, 1 / ‖x i - x j‖) - (nuclei.map fun n => n.1 / ‖x i - n.2‖).sum)

/-- The Coulomb repulsion of the nuclei, with each pair counted once. -/
noncomputable def nuclearRepulsion : List (ℝ × Space) → ℝ
  | [] => 0
  | n :: rest => (rest.map fun m => n.1 * m.1 / ‖n.2 - m.2‖).sum + nuclearRepulsion rest

/-- `N` electrons, `up` of them with spin up, among fixed nuclei. -/
noncomputable def molecule (N up : ℕ) (nuclei : List (ℝ × Space)) : Particles N where
  mass _ := 1
  potential x := coulomb nuclei x + nuclearRepulsion nuclei
  Allowed := Pauli up

/-- The same particles, with a further condition on their wave function. -/
def Particles.restrict {N : ℕ} (S : Particles N) (P : ((Fin N → Space) → ℝ) → Prop) : Particles N :=
  { S with Allowed := fun ψ => S.Allowed ψ ∧ P ψ }

/-- The same particles, with `V` added to their potential energy. -/
def Particles.perturb {N : ℕ} (S : Particles N) (V : (Fin N → Space) → ℝ) : Particles N :=
  { S with potential := fun x => S.potential x + V x }

/-- The energy levels, by the min-max principle. They are counted from 0, with multiplicity. -/
noncomputable def Particles.level {N : ℕ} (S : Particles N) (k : ℕ) : ℝ :=
  sInf {E | ∃ ψ : Fin (k + 1) → (Fin N → Space) → ℝ, ∀ c : Fin (k + 1) → ℝ, ∑ a, c a ^ 2 = 1 →
    S.IsState (∑ a, c a • ψ a) ∧ S.energy (∑ a, c a • ψ a) ≤ E}

noncomputable def mean {N : ℕ} (f ψ : (Fin N → Space) → ℝ) : ℝ :=
  ∫ x, f x * ψ x ^ 2

/-- The value of `A` in the ground state, or its least value if there are several: the lower limit of
`A ψ` as the energy of `ψ` tends to the lowest. -/
noncomputable def Particles.groundValue {N : ℕ} (S : Particles N) (A : ((Fin N → Space) → ℝ) → ℝ) : ℝ :=
  sSup {a | ∃ ε > 0, ∀ ψ, S.IsState ψ → S.energy ψ ≤ S.groundEnergy + ε → a ≤ A ψ}

noncomputable def base : List (ℝ × Space) :=
  [(6, !₂[-0.205, 1.602, -3.974]), (6, !₂[-0.671, -0.583, -2.145]), (8, !₂[1.463, -2.155, -1.937]),
   (6, !₂[-1.459, 0.405, 0.437]), (6, !₂[-1.434, -1.413, 2.611]), (15, !₂[1.156, 0.921, 2.72]),
   (1, !₂[1.217, 2.869, -3.188]), (1, !₂[0.469, 0.878, -5.774]), (1, !₂[-1.935, 2.662, -4.287]),
   (1, !₂[-2.167, -1.814, -2.89]), (1, !₂[2.893, -1.114, -1.477]), (1, !₂[-2.962, 1.797, 0.382]),
   (1, !₂[-2.914, -1.289, 4.014]), (1, !₂[-0.178, 2.693, 4.166])]

noncomputable def quantity : ℝ :=
  (molecule 56 28 base).groundEnergy
    - (molecule 56 28 ((1, !₂[-0.854, -3.325, 2.173]) :: base)).groundEnergy

def Claim (bound : ℝ) : Prop :=
  bound ≤ quantity
```

## Numerical facts

These assertions were checked in ball arithmetic. The proof assumes them, as the proposition `Facts` about exact real numbers, with their definitions in the namespace `Numerics`. A body of `...` stands for an array in the certificate.

```python
bits = 64
@table(15,3)
def RR(A:Nat,d:Nat)->Real:
    return ((-0.854) if d==0 else (-3.325) if d==1 else (2.173)) if A==0 else ((-0.205) if d==0 else (1.602) if d==1 else (-3.974)) if A==1 else ((-0.671) if d==0 else (-0.583) if d==1 else (-2.145)) if A==2 else ((1.463) if d==0 else (-2.155) if d==1 else (-1.937)) if A==3 else ((-1.459) if d==0 else (0.405) if d==1 else (0.437)) if A==4 else ((-1.434) if d==0 else (-1.413) if d==1 else (2.611)) if A==5 else ((1.156) if d==0 else (0.921) if d==1 else (2.72)) if A==6 else ((1.217) if d==0 else (2.869) if d==1 else (-3.188)) if A==7 else ((0.469) if d==0 else (0.878) if d==1 else (-5.774)) if A==8 else ((-1.935) if d==0 else (2.662) if d==1 else (-4.287)) if A==9 else ((-2.167) if d==0 else (-1.814) if d==1 else (-2.89)) if A==10 else ((2.893) if d==0 else (-1.114) if d==1 else (-1.477)) if A==11 else ((-2.962) if d==0 else (1.797) if d==1 else (0.382)) if A==12 else ((-2.914) if d==0 else (-1.289) if d==1 else (4.014)) if A==13 else ((-0.178) if d==0 else (2.693) if d==1 else (4.166))
def ZZ(z:Real,A:Nat)->Real:
    return (z) if A==0 else (6) if A==1 else (6) if A==2 else (8) if A==3 else (6) if A==4 else (6) if A==5 else (15) if A==6 else (1) if A==7 else (1) if A==8 else (1) if A==9 else (1) if A==10 else (1) if A==11 else (1) if A==12 else (1) if A==13 else (1)
def sqr(x:Real)->Real:
    return x*x
def p32(x:Real)->Real:
    return x*sqrt(x)
PI=pi
def kr(s:Real,D:Real)->Real:
    r=sqrt(D)
    return erf(r/sqrt(s))/r if s<D*1000000000 else 2/sqrt(PI)/sqrt(s)*boys(0,D/s)
def Enn(z:Real)->Real:
    return sum(ZZ(z,A)*ZZ(z,B)/sqrt((sqr(RR(B,0)-RR(A,0))+sqr(RR(B,1)-RR(A,1))+sqr(RR(B,2)-RR(A,2)))) for A in range(15) for B in range(A))
def ov(a:Real,b:Real,D:Real)->Real:
    return exp(-(a*b/(a+b)*D))*p32(PI/(a+b))
def oo(a:Real,b:Real,D:Real,u:Real,v:Real,w:Real,z:Real)->Real:
    m=a*b/(a+b)
    x=m*D
    return ov(a,b,D)*(u*w*m*m*(60-80*x+16*x*x)+(u*z+w*v)*m*(6-4*x)+v*z)
def o1(a:Real,b:Real,D:Real,u:Real,v:Real)->Real:
    s=a+b
    m=a*b/s
    x=m*D
    return exp(-x)*p32(PI/s)*(u*m*(6-4*x)+v)
def cut(s:Real,x:Real)->Real:
    return exp(-(x/s))*p32(PI/s) if x<44*s else 0
def glo(c:Real,a:Real,l:Real,h:Real)->Real:
    return c*exp(-(a*(h*h if 0<=c else l*l)))
def rem(c:Real,a:Real,h:Real,l:Real)->Real:
    return c*(1-3*a*h*h) if 0<=c else c*(exp(2*a*h*l)-2*a*h*l)
def hn()->Nat: ...
def hb(i:Nat, j:Nat)->Real: ...
def hc(i:Nat, j:Nat)->Real: ...
def rn(i:Nat)->Real: ...
def rm()->Nat: ...

assert all(0<hb(i,3) for i in range(hn()))
@table(hn(),hn())
def hS(i:Nat,j:Nat)->Real:
    return ov(hb(i,3),hb(j,3),(sqr(hb(i,0)-hb(j,0))+sqr(hb(i,1)-hb(j,1))+sqr(hb(i,2)-hb(j,2))))
@table(hn(),hn())
def hw(i:Nat,j:Nat)->Real:
    return 1/(hb(i,3)+hb(j,3))
@table(hn(),hn(),3)
def hP(i:Nat,j:Nat,d:Nat)->Real:
    return (hb(i,3)*hb(i,d)+hb(j,3)*hb(j,d))/(hb(i,3)+hb(j,3))
@table(28,28)
def hM(a:Nat,b:Nat)->Real:
    return sum(hc(a,i)*hS(i,j)*hc(b,j) for i in range(hn()) for j in range(hn()))
@table(28,28)
def hT(a:Nat,b:Nat)->Real:
    return (1.0 if a==b else 0.0)-sum(sum(hM(a,d)*hT(c,d) for d in range(28))/sum(hT(c,e)*hM(e,d)*hT(c,d) for e in range(28) for d in range(28))*hT(c,b) for c in range(a))
@table(28)
def hN(c:Nat)->Real:
    return sum(hT(c,e)*hM(e,d)*hT(c,d) for e in range(28) for d in range(28))
assert all(0<hN(c) for c in range(28))
@table(28,hn())
def hC(a:Nat,i:Nat)->Real:
    return sum(hT(a,b)*hc(b,i) for b in range(28))/sqrt(hN(a))
@table(hn(),hn())
def hD(i:Nat,j:Nat)->Real:
    return sum(hC(a,i)*hC(a,j) for a in range(28))
def hH(i:Nat,j:Nat)->Real:
    return oo(hb(i,3),hb(j,3),(sqr(hb(i,0)-hb(j,0))+sqr(hb(i,1)-hb(j,1))+sqr(hb(i,2)-hb(j,2))),0,1,1,0)/2-sum(ZZ(1,A)*(hS(i,j)*kr(hw(i,j),(sqr(hP(i,j,0)-RR(A,0))+sqr(hP(i,j,1)-RR(A,1))+sqr(hP(i,j,2)-RR(A,2))))) for A in range(15))
def tw(i:Nat,j:Nat)->Real:
    return 1 if j==i else real(2)
def hV(i:Nat,j:Nat,k:Nat,l:Nat)->Real:
    return hS(i,j)*hS(k,l)*kr(hw(i,j)+hw(k,l),(sqr(hP(i,j,0)-hP(k,l,0))+sqr(hP(i,j,1)-hP(k,l,1))+sqr(hP(i,j,2)-hP(k,l,2))))
def hF(i:Nat,j:Nat,k:Nat,l:Nat)->Real:
    return (4*hD(i,j)*hD(k,l)-hD(i,k)*hD(j,l)-hD(i,l)*hD(j,k))*hV(i,j,k,l)
assert show(2*sum(hD(i,j)*hH(i,j) for i in range(hn()) for j in range(hn()))+sum(tw(i,k)*sum(tw(i,j)*sum(tw(k,l)*hF(i,j,k,l) for l in range(k+1)) for j in range(i+1)) for i in range(hn()) for k in range(i+1))/2+Enn(1))<=-571.9085
NR=rm()*80
@table(NR+1)
def rr(i:Nat)->Real:
    return rn(i//80)+(rn(i//80+1)-rn(i//80))*(i%80)/80
assert rr(0)==0 and all(0<rr(i+1) for i in range(NR)) and 0<rr(NR)
def so0()->Real: ...
def rc0(i:Nat)->Real: ...
def qn0(i:Nat)->Nat: ...
def qq0(i:Nat, j:Nat)->Real: ...
def qs0(i:Nat, j:Nat)->Real: ...
def ss0(i:Nat, j:Nat)->Real: ...
def ep0(i:Nat)->Real: ...
def ca0(i:Nat)->Real: ...
def cb0(i:Nat)->Real: ...
def hp0(i:Nat, j:Nat)->Real: ...
def Un0()->Nat: ...
def Uo0(i:Nat)->Nat: ...
def Ua0(i:Nat)->Real: ...
def Uc0(i:Nat)->Real: ...
def Tn0()->Nat: ...
def To0(i:Nat)->Nat: ...
def Ta0(i:Nat)->Real: ...
def Tc0(i:Nat)->Real: ...
def Vn0()->Nat: ...
def Vo0(i:Nat)->Nat: ...
def Va0(i:Nat)->Real: ...
def Vc0(i:Nat)->Real: ...
def nv0()->Nat: ...
def nz0()->Nat: ...
def nf0()->Nat: ...
def ng0()->Nat: ...
def bb0(i:Nat, j:Nat)->Real: ...
def fc0(i:Nat)->Real: ...
def ee0()->Real: ...
def ka0()->Real: ...
def Ci0(i:Nat, j:Nat)->Real: ...
def Cs0(i:Nat)->Real: ...
def Gc0(i:Nat, j:Nat)->Real: ...
def Gt0(i:Nat, j:Nat)->Real: ...

zz0=-28
ta0=2/5-4*sum(ep0(A) for A in range(15))
nw0=nv0()+nz0()
nn0=nw0+nf0()
assert 0<so0() and 0<ka0() and all(0<=ep0(A) and 0<=hp0(A,0) and 0<hp0(A,1) and 0<=hp0(A,2) and hp0(A,2)<=1 and 0<=hp0(A,3) and all(0<=qq0(A,k) and 0<qs0(A,k) for k in range(qn0(A))) and all(A==B or rc0(A)<=0 or rc0(B)<=0 or rc0(A)+rc0(B)<=sqrt((sqr(RR(A,0)-RR(B,0))+sqr(RR(A,1)-RR(B,1))+sqr(RR(A,2)-RR(B,2)))) for B in range(15)) for A in range(15))
assert all(Uo0(k)<15 and 0<Ua0(k) for k in range(Un0())) and all(To0(k)<15 and 0<Ta0(k) and 0<=Tc0(k) for k in range(Tn0())) and all(Vo0(k)<15 and 0<Va0(k) for k in range(Vn0())) and all(0<bb0(i,3) for i in range(nn0)) and all(0<=fc0(k) for k in range(nf0()))
def Ul0(A:Nat,s:Real,l:Real,h:Real)->Real:
    return sum(glo(s*Uc0(k),Ua0(k),l,h) if Uo0(k)==A else 0 for k in range(Un0()))
def Uf0(A:Nat,l:Real)->Real:
    return sum(abs(Uc0(k))*exp(-(Ua0(k)*(l*l))) if Uo0(k)==A else 0 for k in range(Un0()))
def Tl0(A:Nat,s:Real,l:Real,h:Real)->Real:
    return sum(glo(s*Tc0(k),Ta0(k),l,h) if To0(k)==A else 0 for k in range(Tn0()))
def Tf0(A:Nat,l:Real)->Real:
    return sum(abs(Tc0(k))*exp(-(Ta0(k)*(l*l))) if To0(k)==A else 0 for k in range(Tn0()))
def Vl0(A:Nat,s:Real,l:Real,h:Real)->Real:
    return sum(glo(s*Vc0(k),Va0(k),l,h) if Vo0(k)==A else 0 for k in range(Vn0()))
def Vf0(A:Nat,l:Real)->Real:
    return sum(abs(Vc0(k))*exp(-(Va0(k)*(l*l))) if Vo0(k)==A else 0 for k in range(Vn0()))
def ra0(A:Nat,s:Real,l:Real,h:Real)->Real:
    t=ep0(A)/h-ZZ(zz0,A)
    return (t/h if 0<=t else t/l)+sum(qq0(A,k)*kr(s+qs0(A,k),h*h) for k in range(qn0(A)))-1/sqrt(PI)/sqrt(s+s)+1/sqrt(PI)/sqrt(so0()+so0())+ca0(A)+Ul0(A,-1,l,h)+Tl0(A,1,l,h)
def rb0(A:Nat,l:Real,h:Real)->Real:
    p=sqrt(h*h+1/10000000000/10000000000)
    a=hp0(A,2)
    b=hp0(A,3)
    return hp0(A,0)*(exp(-(hp0(A,1)*(h*h)))*((a-a*a)/(p*p)+2*b*(1-a)/p)-exp(-(hp0(A,1)*(l*l)))*(b*b+2*hp0(A,1)*(a+b*p)))+cb0(A)+Ul0(A,1,l,h)+Tl0(A,-4/3,l,h)+Vl0(A,-1,l,h)
assert all(0<ss0(A,i//80) and ss0(A,i//80)<=so0() and (ss0(A,i//80)==so0() or rr(i+1)<rc0(A)) and (0<rr(i) or 0<=ep0(A)/rr(i+1)-ZZ(zz0,A)) and 0<=ra0(A,ss0(A,i//80),rr(i),rr(i+1)) for i in range(NR) for A in range(15))
assert all(0<=rb0(A,rr(8*i),rr(8*(i+1))) for i in range(NR//8) for A in range(15))
rz0=rr(8*(NR//8))
assert all(abs(ZZ(zz0,A))/rr(NR)+Uf0(A,rr(NR))+Tf0(A,rr(NR))<=ca0(A) and hp0(A,0)*(hp0(A,3)*hp0(A,3)+2*hp0(A,1)*(hp0(A,2)+hp0(A,3)*2))/(hp0(A,1)*rz0)+Uf0(A,rz0)+4/3*Tf0(A,rz0)+Vf0(A,rz0)<=cb0(A) for A in range(15)) and 1<=rz0
PN0=nf0()+Vn0()
Pc0=ee0()-sum(cb0(A) for A in range(15))
@table(PN0,5)
def Pg0(k:Nat,d:Nat)->Real:
    return (fc0(k) if d==4 else bb0(nw0+k,d)) if k<nf0() else (Vc0(k-nf0()) if d==4 else Va0(k-nf0()) if d==3 else RR(Vo0(k-nf0()),d))
KN0=nf0()+15
Kc0=ta0
@table(KN0,5)
def Kg0(k:Nat,d:Nat)->Real:
    return (-(fc0(k)/(2*bb0(nw0+k,3))) if d==4 else bb0(nw0+k,d)) if k<nf0() else (-hp0(k-nf0(),0) if d==4 else hp0(k-nf0(),1) if d==3 else RR(k-nf0(),d))
def Pt0(i:Nat, j:Nat)->Real: ...
def Pk0(i:Nat)->Nat: ...
def Pn0()->Nat: ...
def Pr0()->Real: ...
def PR0(i:Nat, j:Nat)->Real: ...
def PM0()->Nat: ...
def Pi0(i:Nat, j:Nat)->Nat: ...
def Pl0(i:Nat)->Nat: ...
def Pj0(i:Nat)->Nat: ...

def Pq0(r:Nat,k:Nat,d:Nat)->Real:
    return sqr(max(abs(PR0(r,d)-Pg0(k,d))-PR0(r,3),0))
@table(PM0())
def Pe0(r:Nat)->Real:
    return Pc0+sum(min((1-real(sum(1 if Pi0(r,j)==k else 0 for j in range(Pl0(r)))))*Pg0(k,4),0)*exp(-(Pg0(k,3)*(Pq0(r,k,0)+Pq0(r,k,1)+Pq0(r,k,2)))) for k in range(PN0))
def Pok0(r:Nat,x:Real,y:Real,z:Real,h:Real)->Real:
    @table(Pl0(r))
    def w(k:Nat)->Real:
        return exp(-(Pg0(Pi0(r,k),3)*(sqr(x-Pg0(Pi0(r,k),0))+sqr(y-Pg0(Pi0(r,k),1))+sqr(z-Pg0(Pi0(r,k),2)))))
    def gd(t:Real,d:Nat)->Real:
        return abs(sum(w(k)*Pg0(Pi0(r,k),4)*Pg0(Pi0(r,k),3)*(t-Pg0(Pi0(r,k),d)) for k in range(Pl0(r))))
    return Pe0(r)+sum(w(k)*rem(Pg0(Pi0(r,k),4),Pg0(Pi0(r,k),3),h,abs(x-Pg0(Pi0(r,k),0))+abs(y-Pg0(Pi0(r,k),1))+abs(z-Pg0(Pi0(r,k),2))) for k in range(Pl0(r)))-2*h*(gd(x,0)+gd(y,1)+gd(z,2))
assert 0<Pn0() and all(Pt0(0,d)==0 for d in range(3)) and all(0<=Pg0(k,3) and all(abs(Pg0(k,d))+Pr0()<=Pt0(0,3) for d in range(3)) for k in range(PN0)) and 0<=Pr0() and 0<=Pc0-sum(abs(Pg0(k,4))*exp(-(Pg0(k,3)*(Pr0()*Pr0()))) for k in range(PN0)) and all((Pk0(i)==0 and all(abs(Pt0(i,d)-PR0(Pj0(i),d))+Pt0(i,3)<=PR0(Pj0(i),3) for d in range(3)) and all(Pi0(Pj0(i),j)<PN0 for j in range(Pl0(Pj0(i)))) and 0<=Pok0(Pj0(i),Pt0(i,0),Pt0(i,1),Pt0(i,2),Pt0(i,3))) or (i<Pk0(i) and Pk0(i)+8<=Pn0() and all(Pt0(Pk0(i)+j,3)==Pt0(i,3)/2 and all(Pt0(Pk0(i)+j,d)==Pt0(i,d)+(real(j//2**d%2)-1/2)*Pt0(i,3) for d in range(3)) for j in range(8))) for i in range(Pn0()))
def Kt0(i:Nat, j:Nat)->Real: ...
def Kk0(i:Nat)->Nat: ...
def Kn0()->Nat: ...
def Kr0()->Real: ...
def KR0(i:Nat, j:Nat)->Real: ...
def KM0()->Nat: ...
def Ki0(i:Nat, j:Nat)->Nat: ...
def Kl0(i:Nat)->Nat: ...
def Kj0(i:Nat)->Nat: ...

def Kq0(r:Nat,k:Nat,d:Nat)->Real:
    return sqr(max(abs(KR0(r,d)-Kg0(k,d))-KR0(r,3),0))
@table(KM0())
def Ke0(r:Nat)->Real:
    return Kc0+sum(min((1-real(sum(1 if Ki0(r,j)==k else 0 for j in range(Kl0(r)))))*Kg0(k,4),0)*exp(-(Kg0(k,3)*(Kq0(r,k,0)+Kq0(r,k,1)+Kq0(r,k,2)))) for k in range(KN0))
def Kok0(r:Nat,x:Real,y:Real,z:Real,h:Real)->Real:
    @table(Kl0(r))
    def w(k:Nat)->Real:
        return exp(-(Kg0(Ki0(r,k),3)*(sqr(x-Kg0(Ki0(r,k),0))+sqr(y-Kg0(Ki0(r,k),1))+sqr(z-Kg0(Ki0(r,k),2)))))
    def gd(t:Real,d:Nat)->Real:
        return abs(sum(w(k)*Kg0(Ki0(r,k),4)*Kg0(Ki0(r,k),3)*(t-Kg0(Ki0(r,k),d)) for k in range(Kl0(r))))
    return Ke0(r)+sum(w(k)*rem(Kg0(Ki0(r,k),4),Kg0(Ki0(r,k),3),h,abs(x-Kg0(Ki0(r,k),0))+abs(y-Kg0(Ki0(r,k),1))+abs(z-Kg0(Ki0(r,k),2))) for k in range(Kl0(r)))-2*h*(gd(x,0)+gd(y,1)+gd(z,2))
assert 0<Kn0() and all(Kt0(0,d)==0 for d in range(3)) and all(0<=Kg0(k,3) and all(abs(Kg0(k,d))+Kr0()<=Kt0(0,3) for d in range(3)) for k in range(KN0)) and 0<=Kr0() and 0<=Kc0-sum(abs(Kg0(k,4))*exp(-(Kg0(k,3)*(Kr0()*Kr0()))) for k in range(KN0)) and all((Kk0(i)==0 and all(abs(Kt0(i,d)-KR0(Kj0(i),d))+Kt0(i,3)<=KR0(Kj0(i),3) for d in range(3)) and all(Ki0(Kj0(i),j)<KN0 for j in range(Kl0(Kj0(i)))) and 0<=Kok0(Kj0(i),Kt0(i,0),Kt0(i,1),Kt0(i,2),Kt0(i,3))) or (i<Kk0(i) and Kk0(i)+8<=Kn0() and all(Kt0(Kk0(i)+j,3)==Kt0(i,3)/2 and all(Kt0(Kk0(i)+j,d)==Kt0(i,d)+(real(j//2**d%2)-1/2)*Kt0(i,3) for d in range(3)) for j in range(8))) for i in range(Kn0()))

@table(nn0)
def be0(i:Nat)->Real:
    return ta0 if i<nv0() else 1/10 if i<nw0 else 0
@table(nn0)
def ga0(i:Nat)->Real:
    return ee0() if i<nv0() else 0 if i<nw0 else real(1)
def bd0(i:Nat,j:Nat)->Real:
    return (sqr(bb0(i,0)-bb0(j,0))+sqr(bb0(i,1)-bb0(j,1))+sqr(bb0(i,2)-bb0(j,2)))
@table(nv0(),Un0())
def Uw0(i:Nat,k:Nat)->Real:
    return Uc0(k)*exp(-(Ua0(k)*bb0(i,3)/(Ua0(k)+bb0(i,3))*(sqr(RR(Uo0(k),0)-bb0(i,0))+sqr(RR(Uo0(k),1)-bb0(i,1))+sqr(RR(Uo0(k),2)-bb0(i,2)))))
@table(nv0(),Un0(),3)
def Up0(i:Nat,k:Nat,d:Nat)->Real:
    return (Ua0(k)*RR(Uo0(k),d)+bb0(i,3)*bb0(i,d))/(Ua0(k)+bb0(i,3))
def Um0(i:Nat,j:Nat,u:Real,v:Real)->Real:
    return sum(Uw0(i,k)*o1(Ua0(k)+bb0(i,3),bb0(j,3),(sqr(Up0(i,k,0)-bb0(j,0))+sqr(Up0(i,k,1)-bb0(j,1))+sqr(Up0(i,k,2)-bb0(j,2))),u,v) for k in range(Un0()))
@table(nv0(),Tn0())
def Tw0(i:Nat,k:Nat)->Real:
    return Tc0(k)*exp(-(Ta0(k)*bb0(i,3)/(Ta0(k)+bb0(i,3))*(sqr(RR(To0(k),0)-bb0(i,0))+sqr(RR(To0(k),1)-bb0(i,1))+sqr(RR(To0(k),2)-bb0(i,2)))))
@table(nv0(),Tn0(),3)
def Tp0(i:Nat,k:Nat,d:Nat)->Real:
    return (Ta0(k)*RR(To0(k),d)+bb0(i,3)*bb0(i,d))/(Ta0(k)+bb0(i,3))
def Tm0(i:Nat,j:Nat,u:Real,v:Real)->Real:
    return sum(Tw0(i,k)*o1(Ta0(k)+bb0(i,3),bb0(j,3),(sqr(Tp0(i,k,0)-bb0(j,0))+sqr(Tp0(i,k,1)-bb0(j,1))+sqr(Tp0(i,k,2)-bb0(j,2))),u,v) for k in range(Tn0()))
@table(nv0(),Un0(),Un0())
def Ue0(i:Nat,k:Nat,l:Nat)->Real:
    return bb0(i,3)*(Ua0(k)*(sqr(bb0(i,0)-RR(Uo0(k),0))+sqr(bb0(i,1)-RR(Uo0(k),1))+sqr(bb0(i,2)-RR(Uo0(k),2)))+Ua0(l)*(sqr(bb0(i,0)-RR(Uo0(l),0))+sqr(bb0(i,1)-RR(Uo0(l),1))+sqr(bb0(i,2)-RR(Uo0(l),2))))+Ua0(k)*Ua0(l)*(sqr(RR(Uo0(k),0)-RR(Uo0(l),0))+sqr(RR(Uo0(k),1)-RR(Uo0(l),1))+sqr(RR(Uo0(k),2)-RR(Uo0(l),2)))/2
def UU0(i:Nat,j:Nat)->Real:
    x=bb0(i,3)*bb0(j,3)*bd0(i,j)
    def row(k:Nat,p:Real)->Real:
        return sum(tw(k,l)*(Uc0(l)*cut(p+Ua0(l),x+Ue0(i,k,l)+Ue0(j,k,l))) for l in range(k+1))
    return sum(Uc0(k)*row(k,bb0(i,3)+bb0(j,3)+Ua0(k)) for k in range(Un0()))
@table(nv0(),Un0(),Un0())
def Ut0(i:Nat,k:Nat,l:Nat)->Real:
    return Ue0(i,k,l)-44*bb0(i,3)-22*(Ua0(k)+Ua0(l))
def Uk0(s:Real,x:Real)->Real:
    return exp(-(x/s))*p32(PI/s)
def UV0(i:Nat,j:Nat)->Real:
    x=bb0(i,3)*bb0(j,3)*bd0(i,j)
    y=-x
    def row(k:Nat,p:Real)->Real:
        return sum(tw(k,l)*(Uc0(l)*Uk0(p+Ua0(l),x+Ue0(i,k,l)+Ue0(j,k,l))) if Ut0(i,k,l)+Ut0(j,k,l)<y else 0 for l in range(k+1))
    return sum(Uc0(k)*row(k,bb0(i,3)+bb0(j,3)+Ua0(k)) for k in range(Un0()))
def Ga0(i:Nat,j:Nat)->Real:
    return (UV0(i,j) if i<nv0() and j<nv0() else 0)+(Um0(i,j,be0(j),ga0(j)) if i<nv0() else 0)+(Um0(j,i,be0(i),ga0(i)) if j<nv0() else 0)+oo(bb0(i,3),bb0(j,3),bd0(i,j),be0(i),ga0(i),be0(j),ga0(j))
@table(nn0)
def er0(i:Nat)->Real:
    return sqr(sum(abs(Uc0(k)) for k in range(Un0())))*(exp(-44)*p32(PI/bb0(i,3))) if i<nv0() else 0
@table(nn0,nn0)
def Gb0(i:Nat,j:Nat)->Real:
    return Ga0(i,j) if j<=i else 0
@table(nf0(),nn0)
def CC0(j:Nat,i:Nat)->Real:
    return Ci0(j,i)*Cs0(i)*Cs0(nn0+j)
@table(nf0(),nn0)
def CR0(j:Nat,i:Nat)->Real:
    return CC0(j,i)+sum(Gt0(j,t)*Gc0(t,i) for t in range(ng0()))
@table(nn0,nn0)
def Gm0(i:Nat,j:Nat)->Real:
    return tw(i,j)*Gb0(i,j)+(nn0*er0(i) if j==i else 0)
@table(nv0(),nv0())
def Ev0(i:Nat,j:Nat)->Real:
    return tw(i,j)*(Um0(i,j,0,1)+4*Tm0(i,j,0,1)+oo(bb0(i,3),bb0(j,3),bd0(i,j),0,1,ta0,ee0())) if j<=i else 0
@table(nz0(),nz0())
def Ez0(i:Nat,j:Nat)->Real:
    return tw(i,j)*oo(bb0(nv0()+i,3),bb0(nv0()+j,3),bd0(nv0()+i,nv0()+j),0,1,1/10,0)
@table(nf0(),nv0())
def Sf0(k:Nat,i:Nat)->Real:
    return ov(bb0(nw0+k,3),bb0(i,3),bd0(nw0+k,i))
@table(nf0(),nf0())
def Yf0(j:Nat,k:Nat)->Real:
    return (1 if j==k else real(0))-sum(CC0(j,i)*Sf0(k,i) for i in range(nv0()))
@table(nf0())
def df0(k:Nat)->Real:
    return fc0(k)/p32(PI/bb0(nw0+k,3))
@table(nf0(),nn0)
def Wr0(j:Nat,i:Nat)->Real:
    return sum(Gm0(i,k)*CR0(j,k) for k in range(i+1))
@table(nf0(),nv0())
def Wv0(j:Nat,i:Nat)->Real:
    return sum(Ev0(i,k)*CC0(j,k) for k in range(i+1))
@table(nf0(),nz0())
def Wz0(j:Nat,i:Nat)->Real:
    return sum(Ez0(i,k)*CC0(j,nv0()+k) for k in range(i+1))
def MM0(j:Nat,l:Nat)->Real:
    return -2*CC0(j,nw0+l)-sum(CR0(l,i)*Wr0(j,i) for i in range(nn0))/ka0()-sum(CC0(l,i)*Wv0(j,i) for i in range(nv0()))-sum(CC0(l,nv0()+i)*Wz0(j,i) for i in range(nz0()))-sum(df0(k)*Yf0(j,k)*Yf0(l,k) for k in range(nf0()))-sum(Gt0(j,t)*Gt0(l,t) for t in range(ng0()))
@table(nf0(),nv0())
def Wy0(j:Nat,i:Nat)->Real:
    return Wv0(j,i)
@table(nf0(),nn0)
def Wa0(j:Nat,i:Nat)->Real:
    return Wr0(j,i)/ka0()+(Wy0(j,i) if i<nv0() else Wz0(j,i-nv0()) if i<nw0 else 0)
@table(nf0(),ng0())
def Wg0(j:Nat,t:Nat)->Real:
    return sum(Gc0(t,i)*Wr0(j,i) for i in range(nn0))/ka0()
@table(nf0(),nf0())
def Wf0(j:Nat,k:Nat)->Real:
    return df0(k)*Yf0(j,k)
@table(nf0(),nf0())
def MN0(j:Nat,l:Nat)->Real:
    return -2*CC0(j,nw0+l)-sum(CC0(l,i)*Wa0(j,i) for i in range(nn0))-sum(Gt0(l,t)*Wg0(j,t) for t in range(ng0()))-sum(Wf0(j,k)*Yf0(l,k) for k in range(nf0()))-sum(Gt0(j,t)*Gt0(l,t) for t in range(ng0()))
assert psd(nf0(),lambda i,j:MN0(i,j))
JJ0=sum(qq0(A,k)*qq0(B,l)*kr(qs0(A,k)+qs0(B,l),(sqr(RR(A,0)-RR(B,0))+sqr(RR(A,1)-RR(B,1))+sqr(RR(A,2)-RR(B,2)))) for A in range(15) for k in range(qn0(A)) for B in range(15) for l in range(qn0(B)))
assert -743.7830<=show(Enn(zz0)-JJ0/2-56*(1/sqrt(PI)/sqrt(so0()+so0())+sum(ca0(A) for A in range(15))+ee0()+ka0())-2*sum(Gc0(t,i)*sum(Gm0(i,k)*Gc0(t,k) for k in range(i+1)) for t in range(ng0()) for i in range(nn0)))
def so1()->Real: ...
def rc1(i:Nat)->Real: ...
def qn1(i:Nat)->Nat: ...
def qq1(i:Nat, j:Nat)->Real: ...
def qs1(i:Nat, j:Nat)->Real: ...
def ss1(i:Nat, j:Nat)->Real: ...
def ep1(i:Nat)->Real: ...
def ca1(i:Nat)->Real: ...
def cb1(i:Nat)->Real: ...
def hp1(i:Nat, j:Nat)->Real: ...
def Un1()->Nat: ...
def Uo1(i:Nat)->Nat: ...
def Ua1(i:Nat)->Real: ...
def Uc1(i:Nat)->Real: ...
def Tn1()->Nat: ...
def To1(i:Nat)->Nat: ...
def Ta1(i:Nat)->Real: ...
def Tc1(i:Nat)->Real: ...
def Vn1()->Nat: ...
def Vo1(i:Nat)->Nat: ...
def Va1(i:Nat)->Real: ...
def Vc1(i:Nat)->Real: ...
def nv1()->Nat: ...
def nz1()->Nat: ...
def nf1()->Nat: ...
def ng1()->Nat: ...
def bb1(i:Nat, j:Nat)->Real: ...
def fc1(i:Nat)->Real: ...
def ee1()->Real: ...
def ka1()->Real: ...
def Ci1(i:Nat, j:Nat)->Real: ...
def Cs1(i:Nat)->Real: ...
def Gc1(i:Nat, j:Nat)->Real: ...
def Gt1(i:Nat, j:Nat)->Real: ...

zz1=33/5
# Left out here: 190 repetitive lines, which define Ul1, Uf1, Tl1, Tf1, Vl1, Vf1, ra1, rb1, Pg1, Kg1, Pt1, Pk1 and more.
```

The certificate's arrays, by value or by size: hn = 159; hb: 159 × 4; hc: 28 × 159; rn: 2600; rm = 2598; so0 = 0.95; rc0 = [0.0, 1.4, 1.35, 1.3, 1.35, 1.35, 2.05, 0.0, 0.0, 0.0, 0.0, 0.0, 0.0, 0.0, 0.0]; qn0 = [0, 8, 7, 9, 7, 5, 9, 3, 0, 0, 0, 1, 3, 0, 1]; qq0: 15 × 9; qs0: 15 × 9; ss0: 15 × 2598; ep0 = [5.6e-06, 1.2e-06, 1.2e-06, 1.6e-06, 1.2e-06, 1.2e-06, 3e-06, 2e-07, 2e-07, 2e-07, 2e-07, 2e-07, 2e-07, 2e-07, 2e-07]; ca0: 15; hp0: 15 × 4; nv0 = 450; nz0 = 1250; nf0 = 991; ng0 = 27; bb0: 2691 × 4; fc0: 991; ee0 = 0.23906046192507713; ka0 = 0.5661376062692844; Ci0: 991 × 2691; Cs0: 3682; Gc0: 27 × 2691; Gt0: 991 × 27; Un0 = 118; Uo0: 118; Ua0: 118; Uc0: 118; Tn0 = 171; To0: 171; Ta0: 171; Tc0: 171; Vn0 = 192; Vo0: 192; Va0: 192; Vc0: 192; cb0: 15; Pt0: 752729 × 4; Pk0: 752729; Pn0 = 752729; Pr0 = 400.0; PR0: 2430 × 4; PM0 = 2430; Pl0: 2430; Pj0: 752729; Pi0: 2430 × 272; Kt0: 188105 × 4; Kk0: 188105; Kn0 = 188105; Kr0 = 400.0; KR0: 960 × 4; KM0 = 960; Kl0: 960; Kj0: 188105; Ki0: 960 × 227; so1 = 0.62; rc1 = [1.04, 1.4, 1.35, 1.3, 1.35, 1.0, 2.05, 0.0, 0.0, 0.0, 0.0, 0.0, 0.0, 0.0, 0.0]; qn1 = [9, 7, 9, 9, 9, 9, 9, 2, 2, 3, 3, 1, 4, 5, 1]; qq1: 15 × 9; qs1: 15 × 9; ss1: 15 × 2598; ep1: 15; ca1: 15; hp1: 15 × 4; nv1 = 660; nz1 = 1750; nf1 = 1074; ng1 = 27; bb1: 3484 × 4; fc1: 1074; ee1 = 0.2010433112503629; ka1 = 0.42506016165742294; Ci1: 1074 × 3484; Cs1: 4558; Gc1: 27 × 3484; Gt1: 1074 × 27; Un1 = 136; Uo1: 136; ….

The calls to `show` printed:

```text
[-571.9086380705676253555225 +/- 6.62e-5]
[-743.7819727341139320886398 +/- 5.49e-11]
[-669.9010026803452612642609 +/- 7.14e-11]
```

## Proof

Comments that start with `-->` or `/->` are Lean's own output: what is new in the first goal and its hypotheses before the next tactic, apart from very long entries. In them, … is a subterm that hasn't changed since that goal or hypothesis was last shown.

```lean
noncomputable section
open MeasureTheory Finset Numerics Filter Topology
open Real (exp)
local notation "π" => Real.pi
--B
section
variable {α : Type} [TopologicalSpace α] {f g : α → ℝ}
@[fun_prop] def Bd (f : α → ℝ) : Prop := Continuous f ∧ ∃ C, ∀ x, |f x| ≤ C
@[fun_prop] lemma Bd.const (c : ℝ) : Bd (fun _ : α => c) := ⟨continuous_const, _, fun _ => le_rfl⟩
@[fun_prop] lemma Bd.add (h : Bd f) (k : Bd g) : Bd (fun x => f x + g x) := …  -- left out, as it's much like another proof
@[fun_prop] lemma Bd.mul (h : Bd f) (k : Bd g) : Bd (fun x => f x * g x) := …  -- left out, as it's much like another proof
@[fun_prop] lemma Bd.sub (h : Bd f) (k : Bd g) : Bd (fun x => f x - g x) := by
  convert h.add ((Bd.const (-1)).mul k) using 2; ring
@[fun_prop] lemma Bd.sq (h : Bd f) : Bd (fun x => f x ^ 2) := by simpa only [pow_two] using h.mul h
lemma Bd.sum {ι : Type} {s : Finset ι} {f : ι → α → ℝ} (h : ∀ i ∈ s, Bd (f i)) : Bd (fun x => ∑ i ∈ s, f i x) := by
  rw [← Finset.sum_fn]; exact Finset.sum_induction _ Bd (fun _ _ => Bd.add) (Bd.const 0) h
lemma Bd.cmp {β : Type} [TopologicalSpace β] (h : Bd f) {k : β → α} (c : Continuous k) : Bd (fun x => f (k x)) :=
  ⟨h.1.comp c, h.2.imp fun _ h _ => h _⟩
lemma Bd.cs (h : Continuous f) (k : HasCompactSupport f) : Bd f := ⟨h, h.bounded_above_of_compact_support k⟩
lemma Bd.im [MeasurableSpace α] [OpensMeasurableSpace α] {μ : Measure α} (h : Bd f) (k : Integrable g μ) : Integrable (fun x => f x * g x) μ := by
  obtain ⟨a,C,h⟩ := h
  exact k.bdd_mul a.aestronglyMeasurable (ae_of_all _ h)
lemma Bd.i [MeasurableSpace α] [OpensMeasurableSpace α] {μ : Measure α} [IsFiniteMeasure μ] (h : Bd f) : Integrable f μ := by
  simpa using h.im (integrable_const (μ := μ) (1:ℝ))
variable [MeasureSpace α]
structure Dec (f : α → ℝ) : Prop where
  b : Bd f
  i : Integrable f
lemma Dec.add (h : Dec f) (k : Dec g) : Dec (fun x => f x + g x) := ⟨h.b.add k.b, h.i.add k.i⟩
lemma Dec.sub (h : Dec f) (k : Dec g) : Dec (fun x => f x - g x) := ⟨h.b.sub k.b, h.i.sub k.i⟩
lemma Dec.c (h : Dec f) (c : ℝ) : Dec (fun x => c * f x) := ⟨(Bd.const c).mul h.b, h.i.const_mul c⟩
lemma Dec.sum {ι : Type} {s : Finset ι} {f : ι → α → ℝ} (h : ∀ i ∈ s, Dec (f i)) : Dec (fun x => ∑ i ∈ s, f i x) :=
  ⟨Bd.sum fun i hi => (h i hi).b, integrable_finset_sum _ fun i hi => (h i hi).i⟩
lemma Dec.eq (h : Dec f) (e : ∀ x, g x = f x) : Dec g := by rwa [funext e]
variable [OpensMeasurableSpace α]
lemma Bd.d (h : Bd f) (k : Dec g) : Dec (fun x => f x * g x) := ⟨h.mul k.b, h.im k.i⟩
lemma Dec.mul (h : Dec f) (k : Dec g) : Dec (fun x => f x * g x) := h.b.d k
lemma Dec.sq (h : Dec f) : Dec (fun x => f x ^ 2) := (h.mul h).eq fun _ => pow_two _
end
section
variable {α : Type} [MeasurableSpace α] {μ : Measure α} {f g : α → ℝ} {a b : ℝ}
/-- `f` is integrable with integral `a`. -/
structure HM (μ : Measure α) (f : α → ℝ) (a : ℝ) : Prop where
  i : Integrable f μ
  e : ∫ x, f x ∂μ = a
lemma hm (h : Integrable f μ) : HM μ f (∫ x, f x ∂μ) := ⟨h,rfl⟩
lemma HM.add (h : HM μ f a) (k : HM μ g b) : HM μ (fun x => f x + g x) (a+b) := ⟨h.i.add k.i, by rw [integral_add h.i k.i,h.e,k.e]⟩
lemma HM.sub (h : HM μ f a) (k : HM μ g b) : HM μ (fun x => f x - g x) (a-b) := ⟨h.i.sub k.i, by rw [integral_sub h.i k.i,h.e,k.e]⟩
lemma HM.c (h : HM μ f a) (c : ℝ) : HM μ (fun x => c * f x) (c*a) := ⟨h.i.const_mul c, by rw [integral_const_mul,h.e]⟩
lemma HM.sum {ι : Type} (s : Finset ι) {f : ι → α → ℝ} {a : ι → ℝ} (h : ∀ i ∈ s, HM μ (f i) (a i)) : HM μ (fun x => ∑ i ∈ s, f i x) (∑ i ∈ s, a i) := …  -- left out, as it's much like another proof
lemma HM.eq (h : HM μ f a) (e : ∀ x, g x = f x) (k : b = a) : HM μ g b := by rwa [funext e,k]
lemma HM.ff (h : HM μ f a) (e : ∀ x, g x = f x) : HM μ g a := h.eq e rfl
lemma HM.le (h : HM μ f a) (k : HM μ g b) (e : ∀ x, f x ≤ g x) : a ≤ b := by rw [← h.e,← k.e]; /-> ⊢ ∫ (x : α), f x ∂μ ≤ ∫ (x : α), g x ∂μ -/ exact integral_mono h.i k.i e
lemma HM.ae (h : HM μ f a) (k : HM μ g b) (e : ∀ᵐ x ∂μ, f x ≤ g x) : a ≤ b := by rw [← h.e,← k.e]; exact integral_mono_ae h.i k.i e
lemma HM.nn (h : HM μ f a) (e : ∀ x, 0 ≤ f x) : 0 ≤ a := by rw [← h.e]; /-> ⊢ 0 ≤ ∫ (x : α), f x ∂μ -/ exact integral_nonneg e
lemma HM.bil {ι : Type} (s : Finset ι) (u v : ι → ℝ) {f g : ι → α → ℝ} {w : α → ℝ} {M : ι → ι → ℝ}
    (h : ∀ i ∈ s, ∀ j ∈ s, HM μ (fun x => w x * (f i x * g j x)) (M i j)) :
    HM μ (fun x => w x * ((∑ i ∈ s, u i * f i x) * ∑ i ∈ s, v i * g i x)) (∑ i ∈ s, ∑ j ∈ s, u i * M i j * v j) := by
  refine (HM.sum s fun i hi => HM.sum s fun j hj => (h i hi j hj).c (u i * v j)).eq (fun x => ?_) ?_
  --> x : α  ⊢ … = ∑ i ∈ s, ∑ i_1 ∈ s, u i * v i_1 * (w x * (f i x * g i_1 x))
  · rw [sum_mul_sum]; simp only [mul_sum]; congr! 2; /-> x✝¹ : ι;  a✝¹ : x✝¹ ∈ s;  x✝ : ι;  a✝ : x✝ ∈ s  ⊢ w x * (u x✝¹ * f x✝¹ x * (v x✝ * g x✝ x)) = u x✝¹ * v x✝ * (w x * (f x✝¹ x * g x✝ x)) -/ ring
  --> ⊢ ∑ i ∈ s, ∑ j ∈ s, u i * M i j * v j = ∑ i ∈ s, ∑ i_1 ∈ s, u i * v i_1 * M i i_1
  · congr! 2; /-> x✝¹ : ι;  a✝¹ : x✝¹ ∈ s;  x✝ : ι;  a✝ : x✝ ∈ s  ⊢ u x✝¹ * M x✝¹ x✝ * v x✝ = u x✝¹ * v x✝ * M x✝¹ x✝ -/ ring
lemma HM.bi {ι : Type} (s : Finset ι) (u v : ι → ℝ) {f g : ι → α → ℝ} {M : ι → ι → ℝ}
    (h : ∀ i ∈ s, ∀ j ∈ s, HM μ (fun x => f i x * g j x) (M i j)) :
    HM μ (fun x => (∑ i ∈ s, u i * f i x) * ∑ i ∈ s, v i * g i x) (∑ i ∈ s, ∑ j ∈ s, u i * M i j * v j) := by
  simpa only [one_mul] using HM.bil s u v (μ := μ) (w := fun _ => 1) (f := f) (g := g) (M := M) (by simpa only [one_mul] using h)
end
abbrev HI {α : Type} [MeasureSpace α] (f : α → ℝ) (a : ℝ) := HM volume f a
lemma Dec.h {α : Type} [TopologicalSpace α] [MeasureSpace α] {f : α → ℝ} (h : Dec f) : HI f (∫ x, f x) := hm h.i
lemma hprod {α : Type} [MeasureSpace α] [SigmaFinite (volume : Measure α)] {n : ℕ} {f : Fin n → α → ℝ} {a : Fin n → ℝ} (h : ∀ i, HI (f i) (a i)) :
    HI (fun x : Fin n → α => ∏ i, f i (x i)) (∏ i, a i) := …  -- left out, as it's much like another proof
def pt (c : ℕ → ℝ) : Space := !₂[c 0,c 1,c 2]
def dd (x c : Space) : ℝ := (x 0-c 0)*(x 0-c 0)+(x 1-c 1)*(x 1-c 1)+(x 2-c 2)*(x 2-c 2)
lemma dd_n (x c) : dd x c = ‖x-c‖^2 := by rw [EuclideanSpace.norm_sq_eq]; simp [dd,Fin.sum_univ_three]; /-> ⊢ (x.ofLp 0 - c.ofLp 0) * (x.ofLp 0 - c.ofLp 0) + (x.ofLp 1 - c.ofLp 1) * (x.ofLp 1 - c.ofLp 1) + (x.ofLp 2 - c.ofLp 2) * (x.ofLp 2 - c.ofLp 2) = (x.ofLp 0 - c.ofLp 0) ^ 2 + (x.ofLp 1 - c.ofLp 1) ^ 2 + (x.ofLp 2 - c.ofLp 2) ^ 2 -/ ring
lemma dd_nn (x c) : 0 ≤ dd x c := by rw [dd_n]; /-> ⊢ 0 ≤ ‖x - c‖ ^ 2 -/ positivity
lemma dd_c (x c) : dd x c = dd c x := by unfold dd; /-> ⊢ (x.ofLp 0 - c.ofLp 0) * (x.ofLp 0 - c.ofLp 0) + (x.ofLp 1 - c.ofLp 1) * (x.ofLp 1 - c.ofLp 1) + (x.ofLp 2 - c.ofLp 2) * (x.ofLp 2 - c.ofLp 2) = (c.ofLp 0 - x.ofLp 0) * (c.ofLp 0 - x.ofLp 0) + (c.ofLp 1 - x.ofLp 1) * (c.ofLp 1 - x.ofLp 1) + (c.ofLp 2 - x.ofLp 2) * (c.ofLp 2 - x.ofLp 2) -/ ring
lemma dd_s (x c) : dd x c = ∑ k, (x k-c k)^2 := by simp [dd,Fin.sum_univ_three]; ring
lemma dd_k (x c : Space) (k) : (x k-c k)^2 ≤ dd x c := by rw [dd_s]; /-> ⊢ (x.ofLp k - c.ofLp k) ^ 2 ≤ ∑ k, (x.ofLp k - c.ofLp k) ^ 2 -/ exact single_le_sum (f := fun k => (x k-c k)^2) (fun _ _ => sq_nonneg _) (mem_univ k)
def gs (a : ℝ) (c x : Space) := exp (-(a*dd x c))
lemma gs_pos (a c x) : 0 < gs a c x := Real.exp_pos _
def mid (a b : ℝ) (A B : Space) : Space := !₂[(a*A 0+b*B 0)/(a+b),(a*A 1+b*B 1)/(a+b),(a*A 2+b*B 2)/(a+b)]
lemma gs_mul {a b : ℝ} (ha : 0<a) (hb : 0<b) (A B x) : gs a A x * gs b B x = exp (-(a*b/(a+b)*dd A B)) * gs (a+b) (mid a b A B) x := by
  simp only [gs,← Real.exp_add]; congr 1; simp [dd,mid]; field_simp; ring
lemma gs_p (a c x) : gs a c x = ∏ k, exp (-a*(x k-c k)^2) := by simp [gs,dd_s,← Real.exp_sum,mul_sum]
@[fun_prop] lemma gs_cd (a c) {n} : ContDiff ℝ n (gs a c) := by unfold gs dd; /-> ⊢ ContDiff ℝ n fun x => exp (-(a * ((x.ofLp 0 - c.ofLp 0) * (x.ofLp 0 - c.ofLp 0) + (x.ofLp 1 - c.ofLp 1) * (x.ofLp 1 - c.ofLp 1) + (x.ofLp 2 - c.ofLp 2) * (x.ofLp 2 - c.ofLp 2)))) -/ fun_prop
@[fun_prop] lemma gs_ct (a c) : Continuous (gs a c) := (gs_cd a c (n := 0)).continuous
lemma mom {p : ℝ} (hp : 0<p) (n : ℕ) : Integrable (fun t : ℝ => t^n*exp (-p*t^2)) := by
  simpa using integrable_rpow_mul_exp_neg_mul_sq hp (s := n) (by linarith [n.cast_nonneg (α := ℝ)])
lemma quart {p : ℝ} (hp : 0<p) (a b c d e : ℝ) : HI (fun t => (a+b*t+c*t^2+d*t^3+e*t^4)*exp (-p*t^2)) (√(π/p)*(a+c/(2*p)+3*e/(4*p^2))) := by
  have R (n : ℕ) : HI (fun t : ℝ => t^(n+1)*exp (-p*t^2) - n/(2*p)*(t^(n-1)*exp (-p*t^2))) 0 := by
    have I := ((hm (mom hp (n+1))).sub ((hm (mom hp (n-1))).c (n/(2*p)))).i
    --> I : Integrable (fun x => x ^ (n + 1) * exp (-p * x ^ 2) - ↑n / (2 * p) * (x ^ (n - 1) * exp (-p * x ^ 2))) volume
    refine ⟨I, integral_eq_zero_of_hasDerivAt_of_integrable (fun t => ?_) I ((mom hp n).const_mul (-1/(2*p)))⟩
    --> t : ℝ
    --> ⊢ HasDerivAt (fun x => -1 / (2 * p) * (x ^ n * exp (-p * x ^ 2))) (t ^ (n + 1) * exp (-p * t ^ 2) - …) t
    refine (((hasDerivAt_pow n t).mul ((hasDerivAt_pow 2 t).const_mul (-p)).exp).const_mul _).congr_deriv ?_
    --> ⊢ -1 / (2 * p) * (↑n * t ^ (n - 1) * exp (-p * t ^ 2) + t ^ n * (exp (-p * t ^ 2) * (-p * (↑2 * t ^ (2 - 1))))) = t ^ (n + 1) * exp (-p * t ^ 2) - …
    field_simp; /-> ⊢ -(↑n * t ^ (n - 1) + -(p * t ^ n * ↑2 * t ^ (2 - 1))) = 2 * p * t ^ (n + 1) - ↑n * t ^ (n - 1) -/ ring
  have G : HI _ _ := ⟨integrable_exp_neg_mul_sq hp, integral_gaussian p⟩
  --> G : HI (fun x => exp (-p * x ^ 2)) √(π / p)
  refine (((((G.c (a+c/(2*p)+3*e/(4*p^2))).add ((R 0).c (b+d/p))).add ((R 1).c (c+3*e/(2*p)))).add ((R 2).c d)).add ((R 3).c e)).eq (fun t => ?_) (by ring)
  --> t : ℝ
  --> ⊢ … = … * exp (-p * t ^ 2) + (b + d / p) * (t ^ (0 + 1) * exp (-p * t ^ 2) - ↑0 / (2 * p) * (t ^ (0 - 1) * exp (-p * t ^ 2))) + (c + 3 * e / (2 * p)) * (t ^ (1 + 1) * exp (-p * t ^ 2) - ↑1 / (2 * p) * (t ^ (1 - 1) * exp (-p * t ^ 2))) + d * (t ^ (2 + 1) * exp (-p * t ^ 2) - ↑2 / (2 * p) * (t ^ (2 - 1) * exp (-p * t ^ 2))) + e * (t ^ (3 + 1) * exp (-p * t ^ 2) - ↑3 / (2 * p) * (t ^ (3 - 1) * exp (-p * t ^ 2)))
  norm_num; field_simp; /-> ⊢ (a + b * t + t ^ 2 * c + t ^ 3 * d + t ^ 4 * e) * p ^ 2 * 2 ^ 2 * 4 = 2 * (p * (a * p * 2 + c) * 4 + e * 2 * 3 + t * p * 2 * 4 * (b * p + d)) + 4 * (c * p * 2 + e * 3) * (t ^ 2 * p * 2 - 1) + t * d * p * 2 ^ 2 * 4 * (t ^ 2 * p - 1) + t ^ 2 * e * p * 2 * 4 * (t ^ 2 * p * 2 - 3) -/ ring
lemma sprod {f : Fin 3 → ℝ → ℝ} {a : Fin 3 → ℝ} (h : ∀ i, HI (f i) (a i)) (c : Space) : HI (fun x : Space => ∏ i, f i (x i-c i)) (∏ i, a i) := by
  have H := hprod (f := fun i t => f i (t-c i)) (a := a) fun i => ⟨(h i).i.comp_sub_right _, by rw [integral_sub_right_eq_self (f i)]; /-> i : Fin 3  ⊢ ∫ (x : ℝ), f i x ∂volume = a i -/ exact (h i).e⟩
  --> H : HI (fun x => ∏ i, f i (x i - c.ofLp i)) (∏ i, a i)
  have m := EuclideanSpace.volume_preserving_symm_measurableEquiv_toLp (Fin 3)
  --> m : MeasurePreserving (⇑(MeasurableEquiv.toLp 2 (Fin 3 → ℝ)).symm) volume volume
  exact ⟨m.integrable_comp_of_integrable H.i, (m.integral_comp' _).trans H.e⟩
lemma p32_e {x : ℝ} (h : 0≤x) : p32 x = √x^3 := by rw [pow_succ,Real.sq_sqrt h]; rfl
lemma p32_pos {x : ℝ} (h : 0<x) : 0 < p32 x := by unfold p32; positivity
lemma gs_i {a : ℝ} (h : 0<a) (c) : HI (gs a c) (p32 (π/a)) :=
  (sprod (fun _ => ⟨integrable_exp_neg_mul_sq h, integral_gaussian a⟩) c).eq (gs_p a c) (by rw [p32_e (by positivity)]; /-> ⊢ √(π / a) ^ 3 = ∏ i, √(π / a) -/ simp)
lemma gs_b {a : ℝ} (h : 0≤a) (c) : Bd (gs a c) := ⟨gs_ct _ _,1,fun x => by simpa [gs] using mul_nonneg h (dd_nn x c)⟩
lemma gs_d {a : ℝ} (h : 0<a) (c) : Dec (gs a c) := ⟨gs_b h.le c,(gs_i h c).i⟩
lemma gg_i {a b : ℝ} (ha : 0<a) (hb : 0<b) (A B) : HI (fun x => gs a A x * gs b B x) (ov a b (dd A B)) :=
  ((gs_i (add_pos ha hb) _).c _).ff (gs_mul ha hb A B)
def op (u v a : ℝ) (c x : Space) := (u*(6*a-4*a^2*dd x c)+v)*gs a c x
lemma op01 (a c x) : op 0 1 a c x = gs a c x := by simp [op]
lemma oo_i {a b : ℝ} (ha : 0<a) (hb : 0<b) (A B) (u v w z) : HI (fun x => op u v a A x * op w z b B x) (oo a b (dd A B) u v w z) := by
  have hp := add_pos ha hb
  --> hp : 0 < a + b
  have Q (r s r' s' X Y : ℝ) : HI (fun t => (r+s*(t+X)^2)*(r'+s'*(t+Y)^2)*exp (-(a+b)*t^2)) (√(π/(a+b))*((r+s*X^2)*(r'+s'*Y^2)+((r+s*X^2)*s'+(r'+s'*Y^2)*s+4*s*s'*X*Y)/(2*(a+b))+3*(s*s')/(4*(a+b)^2))) :=
    (quart hp _ (2*s*X*(r'+s'*Y^2)+2*s'*Y*(r+s*X^2)) _ (2*s*s'*(X+Y)) _).ff fun t => by ring
  have H := (HM.sum univ fun (k : Fin 3) _ => HM.sum univ fun (l : Fin 3) _ => sprod (fun i => Q (if i=k then 2*a*u+v/3 else 1) (if i=k then -4*a^2*u else 0) (if i=l then 2*b*w+z/3 else 1) (if i=l then -4*b^2*w else 0) (mid a b A B i-A i) (mid a b A B i-B i)) (mid a b A B)).c (exp (-(a*b/(a+b)*dd A B)))
  refine H.eq (fun x => ?_) ?_
  --> x : Space  ⊢ (long)
  · unfold op; rw [mul_mul_mul_comm,gs_mul ha hb]; simp only [prod_mul_distrib,← gs_p]
    generalize exp _ = E
    --> E : ℝ  ⊢ (long)
    simp [Fin.sum_univ_three,Fin.prod_univ_three,dd]; ring
  · have e1 (i) : mid a b A B i-A i = -b/(a+b)*(A i-B i) := by fin_cases i <;> simp [mid] <;> field_simp <;> ring
    have e2 (i) : mid a b A B i-B i = a/(a+b)*(A i-B i) := by fin_cases i <;> simp [mid] <;> field_simp <;> ring
    simp only [oo,ov,PI,e1,e2]; rw [p32_e (by positivity)]
    generalize exp _ = E; generalize √_ = S
    --> E S : ℝ  ⊢ (long)
    simp [Fin.sum_univ_three,Fin.prod_univ_three,dd]
    generalize A 0-B 0 = X; generalize A 1-B 1 = Y; generalize A 2-B 2 = Z
    --> X Y Z : ℝ  ⊢ (long)
    field_simp; ring
lemma gs_h (a c x) : gs a c x = gs (a/2) c x * gs (a/2) c x := by simp only [gs,← Real.exp_add]; congr 1; /-> ⊢ -(a * dd x c) = -(a / 2 * dd x c) + -(a / 2 * dd x c) -/ ring
lemma xg_b {a : ℝ} (h : 0<a) (c : Space) (k) : Bd (fun x => (x k-c k)*gs a c x) := by
  refine ⟨by fun_prop,1+1/a,fun x => ?_⟩
  --> x : Space  ⊢ |(fun x => (x.ofLp k - c.ofLp k) * gs a c x) x| ≤ 1 + 1 / a
  rw [abs_mul,abs_of_pos (gs_pos ..),gs,Real.exp_neg,mul_inv_le_iff₀ (Real.exp_pos _)]
  --> ⊢ |x.ofLp k - c.ofLp k| ≤ (1 + 1 / a) * exp (a * dd x c)
  have := dd_nn x c
  --> this : 0 ≤ dd x c
  calc _ ≤ 1+dd x c := by nlinarith [dd_k x c k,sq_abs (x k-c k),sq_nonneg (|x k-c k|-1)]
    _ ≤ 1+dd x c+(1/a+a*dd x c) := le_add_of_nonneg_right (by positivity)
    _ = (1+1/a)*(a*dd x c+1) := by field_simp; /-> ⊢ (1 + dd x c) * a + (1 + dd x c * a ^ 2) = (a + 1) * (dd x c * a + 1) -/ ring
    _ ≤ _ := by gcongr; /-> ⊢ a * dd x c + 1 ≤ exp (a * dd x c) -/ exact Real.add_one_le_exp _
lemma xg_d {a : ℝ} (h : 0<a) (c : Space) (k) : Dec (fun x => (x k-c k)*gs a c x) :=
  ((xg_b (half_pos h) c k).d (gs_d (half_pos h) c)).eq fun x => by rw [gs_h a]; /-> ⊢ (x.ofLp k - c.ofLp k) * (gs (a / 2) c x * gs (a / 2) c x) = (x.ofLp k - c.ofLp k) * gs (a / 2) c x * gs (a / 2) c x -/ ring
lemma xxg_d {a : ℝ} (h : 0<a) (c : Space) (k) : Dec (fun x => (x k-c k)^2*gs a c x) :=
  (xg_d (half_pos h) c k).sq.eq fun x => by rw [gs_h a]; /-> ⊢ (x.ofLp k - c.ofLp k) ^ 2 * (gs (a / 2) c x * gs (a / 2) c x) = ((x.ofLp k - c.ofLp k) * gs (a / 2) c x) ^ 2 -/ ring
lemma op_d {a : ℝ} (h : 0<a) (u v c) : Dec (op u v a c) :=
  (((gs_d h c).c (u*6*a+v)).sub ((Dec.sum (s := univ) fun k _ => xxg_d h c k).c (4*a^2*u))).eq fun x => by rw [← sum_mul,← dd_s,op]; /-> ⊢ (u * (6 * a - 4 * a ^ 2 * dd x c) + v) * gs a c x = (u * 6 * a + v) * gs a c x - 4 * a ^ 2 * u * (dd x c * gs a c x) -/ ring
def ek (k : Fin 3) : Space := EuclideanSpace.single k 1
def dv (k : Fin 3) (u : Space → ℝ) (x : Space) := fderiv ℝ u x (ek k)
/-- partial derivative -/
def PD (k : Fin 3) (u : Space → ℝ) (x : Space) (d : ℝ) := ∃ L : Space →L[ℝ] ℝ, HasFDerivAt u L x ∧ L (ek k) = d
section
variable {k : Fin 3} {u v : Space → ℝ} {x : Space}
lemma PD.e {d : ℝ} (h : PD k u x d) : dv k u x = d := by obtain ⟨L,h,e⟩ := h; /-> L : Space →L[ℝ] ℝ;  h : HasFDerivAt u L x;  e : L (ek k) = d -/ rw [dv,h.fderiv,e]
lemma PD.d {d : ℝ} (h : PD k u x d) : DifferentiableAt ℝ u x := h.choose_spec.1.differentiableAt
lemma PD.eq {d e : ℝ} (h : PD k u x d) (q : d=e) : PD k u x e := q ▸ h
lemma PD.mul {d e : ℝ} (h : PD k u x d) (g : PD k v x e) : PD k (fun x => u x*v x) x (u x*e+v x*d) := by
  obtain ⟨L,h,rfl⟩ := h; obtain ⟨M,g,rfl⟩ := g; /-> L : Space →L[ℝ] ℝ;  h : HasFDerivAt u L x;  M : Space →L[ℝ] ℝ;  g : HasFDerivAt v M x  ⊢ PD k (fun x => u x * v x) x (u x * M (ek k) + v x * L (ek k)) -/ exact ⟨_,h.mul g,rfl⟩
lemma PD.add {d e : ℝ} (h : PD k u x d) (g : PD k v x e) : PD k (fun x => u x+v x) x (d+e) := by
  obtain ⟨L,h,rfl⟩ := h; obtain ⟨M,g,rfl⟩ := g; /-> L : Space →L[ℝ] ℝ;  h : HasFDerivAt u L x;  M : Space →L[ℝ] ℝ;  g : HasFDerivAt v M x  ⊢ PD k (fun x => u x + v x) x (L (ek k) + M (ek k)) -/ exact ⟨_,h.add g,rfl⟩
lemma PD.sub {d e : ℝ} (h : PD k u x d) (g : PD k v x e) : PD k (fun x => u x-v x) x (d-e) := by
  obtain ⟨L,h,rfl⟩ := h; obtain ⟨M,g,rfl⟩ := g; /-> L : Space →L[ℝ] ℝ;  h : HasFDerivAt u L x;  M : Space →L[ℝ] ℝ;  g : HasFDerivAt v M x  ⊢ PD k (fun x => u x - v x) x (L (ek k) - M (ek k)) -/ exact ⟨_,h.sub g,rfl⟩
lemma PD.cmp {d e : ℝ} (h : PD k u x d) {f : ℝ → ℝ} (g : HasDerivAt f e (u x)) : PD k (fun x => f (u x)) x (e*d) := by
  obtain ⟨L,h,rfl⟩ := h; /-> L : Space →L[ℝ] ℝ;  h : HasFDerivAt u L x  ⊢ PD k (fun x => f (u x)) x (e * L (ek k)) -/ exact ⟨_,g.comp_hasFDerivAt x h,rfl⟩
lemma PD.c {d : ℝ} (h : PD k u x d) (c : ℝ) : PD k (fun x => c*u x) x (c*d) := by
  obtain ⟨L,h,rfl⟩ := h; /-> L : Space →L[ℝ] ℝ;  h : HasFDerivAt u L x  ⊢ PD k (fun x => c * u x) x (c * L (ek k)) -/ exact ⟨_,h.const_mul c,rfl⟩
lemma pd_x (k j x) (c : ℝ) : PD k (fun x => x j-c) x (if j=k then 1 else 0) :=
  ⟨_,(EuclideanSpace.proj j : Space →L[ℝ] ℝ).hasFDerivAt.sub_const c,by simp [ek]⟩
lemma pd_dd (k x c) : PD k (fun x => dd x c) x (2*(x k-c k)) := by
  have h (j) := (pd_x k j x (c j)).mul (pd_x k j x (c j))
  --> h : ∀ (j : Fin 3), PD k (fun x => (x.ofLp j - c.ofLp j) * (x.ofLp j - c.ofLp j)) x (((x.ofLp j - c.ofLp j) * if j = k then 1 else 0) + (x.ofLp j - c.ofLp j) * if j = k then 1 else 0)
  refine (((h 0).add (h 1)).add (h 2)).eq ?_
  --> ⊢ (((x.ofLp 0 - c.ofLp 0) * if 0 = k then 1 else 0) + (x.ofLp 0 - c.ofLp 0) * if 0 = k then 1 else 0) + (((x.ofLp 1 - c.ofLp 1) * if 1 = k then 1 else 0) + (x.ofLp 1 - c.ofLp 1) * if 1 = k then 1 else 0) + (((x.ofLp 2 - c.ofLp 2) * if 2 = k then 1 else 0) + (x.ofLp 2 - c.ofLp 2) * if 2 = k then 1 else 0) = 2 * (x.ofLp k - c.ofLp k)
  fin_cases k <;> simp <;> ring
lemma pd_gs (k a c x) : PD k (gs a c) x (-2*a*((x k-c k)*gs a c x)) :=
  (((pd_dd k x c).c a).cmp (hasDerivAt_neg' _).exp).eq (by unfold gs; /-> ⊢ exp (-(a * dd x c)) * -1 * (a * (2 * (x.ofLp k - c.ofLp k))) = -2 * a * ((x.ofLp k - c.ofLp k) * exp (-(a * dd x c))) -/ ring)
structure Nice (u : Space → ℝ) : Prop where
  f : Differentiable ℝ u
  d : Dec u
  g : ∀ k, Dec (dv k u)
lemma Nice.p (h : Nice u) (k x) : PD k u x (dv k u x) := ⟨_,(h.f x).hasFDerivAt,rfl⟩
lemma Nice.of {w : Fin 3 → Space → ℝ} (p : ∀ k x, PD k u x (w k x)) (d : Dec u) (g : ∀ k, Dec (w k)) : Nice u :=
  ⟨fun x => (p 0 x).d,d,fun k => (g k).eq fun x => (p k x).e⟩
lemma Nice.sub (h : Nice u) (g : Nice v) : Nice (fun x => u x-v x) :=
  .of (fun k x => (h.p k x).sub (g.p k x)) (h.d.sub g.d) fun k => (h.g k).sub (g.g k)
lemma gs_n {a : ℝ} (h : 0<a) (c) : Nice (gs a c) := .of (fun k => pd_gs k a c) (gs_d h c) fun k => (xg_d h c k).c _
lemma ibp {w : Space → ℝ} (p : ∀ x, PD k u x (w x)) (h : Dec u) (g : Dec w) : HI w 0 := by
  have e : ∀ x, fderiv ℝ u x (ek k) = w x := fun x => (p x).e
  refine ⟨g.i,?_⟩
  --> ⊢ ∫ (x : Space), w x = 0
  simpa [e] using integral_mul_fderiv_eq_neg_fderiv_mul_of_integrable (μ := volume) (f := fun _ => (1:ℝ)) (g := u) (v := ek k) (by simp) (by simpa [e] using g.i) (by simpa using h.i) (by simp) (fun x _ => (p x).d)
def gr (u v : Space → ℝ) (x : Space) := ∑ k, dv k u x * dv k v x
lemma gr_nn (u x) : 0 ≤ gr u u x := sum_nonneg fun _ _ => mul_self_nonneg _
lemma gr_d (h : Nice u) (g : Nice v) : Dec (gr u v) := Dec.sum fun k _ => (h.g k).mul (g.g k)
lemma gr_gs (h : Nice u) {a : ℝ} (ha : 0<a) (c) : HI (gr u (gs a c)) (∫ x, u x*op 1 0 a c x) := by
  have H (k) := ibp (fun x => (h.p k x).mul ((pd_x k k x (c k)).mul (pd_gs k a c x))) (h.d.mul (xg_d ha c k))
    ((h.d.mul ((((xxg_d ha c k).c (-2*a)).add (gs_d ha c)).eq fun x => by simp; ring)).add ((xg_d ha c k).mul (h.g k)))
  --> H : ∀ (k : Fin 3), HI (fun x => u x * ((x.ofLp k - c.ofLp k) * (-2 * a * ((x.ofLp k - c.ofLp k) * gs a c x)) + gs a c x * if k = k then 1 else 0) + (x.ofLp k - c.ofLp k) * gs a c x * dv k u x) 0
  refine ((h.d.mul (op_d ha 1 0 c)).h.add ((HM.sum univ fun k _ => H k).c (-2*a))).eq (fun x => ?_) (by simp)
  --> x : Space
  --> ⊢ gr u (gs a c) x = u x * op 1 0 a c x + -2 * a * ∑ i, (u x * ((x.ofLp i - c.ofLp i) * (-2 * a * ((x.ofLp i - c.ofLp i) * gs a c x)) + gs a c x * if i = i then 1 else 0) + (x.ofLp i - c.ofLp i) * gs a c x * dv i u x)
  simp [gr,(pd_gs ..).e,Fin.sum_univ_three,op,dd]; ring
def GS (n : ℕ) (c a : ℕ → ℝ) (X : ℕ → Space) (x : Space) := ∑ k ∈ range n, c k*gs (a k) (X k) x
variable {n : ℕ} {a : ℕ → ℝ}
lemma GS_p (n c a X k x) : PD k (GS n c a X) x (∑ i ∈ range n, c i*dv k (gs (a i) (X i)) x) :=
  ⟨_,HasFDerivAt.fun_sum fun i _ => (pd_gs k (a i) (X i) x).d.hasFDerivAt.const_mul (c i),by simp [dv]⟩
lemma GS_n (h : ∀ i<n, 0<a i) (c X) : Nice (GS n c a X) :=
  .of (GS_p n c a X) (Dec.sum fun i hi => (gs_d (h i (mem_range.1 hi)) _).c _) fun k => Dec.sum fun i hi => ((gs_n (h i (mem_range.1 hi)) _).g k).c _
def LS (n : ℕ) (c a : ℕ → ℝ) (X : ℕ → Space) (x : Space) := ∑ k ∈ range n, c k*op 1 0 (a k) (X k) x
lemma gr_GS (g : Nice u) (h : ∀ i<n, 0<a i) (c X) : HI (fun x => gr u (GS n c a X) x - u x*LS n c a X x) 0 := by
  refine (HM.sum (range n) fun i hi => ((gr_gs g (h i (mem_range.1 hi)) (X i)).sub (g.d.mul (op_d (h i (mem_range.1 hi)) 1 0 (X i))).h).c (c i)).eq (fun x => ?_) (by simp)
  --> x : Space  ⊢ … = ∑ i ∈ range n, c i * (gr u (gs (a i) (X i)) x - u x * op 1 0 (a i) (X i) x)
  simp only [gr,(GS_p ..).e,LS,Fin.sum_univ_three,mul_sum,← sum_add_distrib,← sum_sub_distrib]; congr! 1; /-> a✝ : x✝ ∈ range n  ⊢ dv 0 u x * (c x✝ * dv 0 (gs (a x✝) (X x✝)) x) + dv 1 u x * (c x✝ * dv 1 (gs (a x✝) (X x✝)) x) + dv 2 u x * (c x✝ * dv 2 (gs (a x✝) (X x✝)) x) - u x * (c x✝ * op 1 0 (a x✝) (X x✝) x) = c x✝ * (dv 0 u x * dv 0 (gs (a x✝) (X x✝)) x + dv 1 u x * dv 1 (gs (a x✝) (X x✝)) x + dv 2 u x * dv 2 (gs (a x✝) (X x✝)) x - u x * op 1 0 (a x✝) (X x✝) x) -/ ring
end
lemma tri (n : ℕ) {f : ℕ → ℕ → ℝ} (h : ∀ i j, f i j = f j i) : ∑ i ∈ range n, ∑ j ∈ range n, f i j = ∑ i ∈ range n, ∑ j ∈ range (i+1), tw i j*f i j := by
  induction n with
  --> ⊢ ∑ i ∈ range 0, ∑ j ∈ range 0, f i j = ∑ i ∈ range 0, ∑ j ∈ range (i + 1), tw i j * f i j
  | zero => simp
  | succ n ih =>
    --> ih : ∑ i ∈ range n, ∑ j ∈ range n, f i j = ∑ i ∈ range n, ∑ j ∈ range (i + 1), tw i j * f i j
    --> ⊢ ∑ i ∈ range (n + 1), ∑ j ∈ range (n + 1), f i j = ∑ i ∈ range (n + 1), ∑ j ∈ range (i + 1), tw i j * f i j
    conv_rhs => rw [sum_range_succ,← ih,sum_range_succ]
    --> ⊢ … = ∑ i ∈ range n, ∑ j ∈ range n, f i j + (∑ x ∈ range n, tw n x * f n x + tw n n * f n n)
    have : ∑ j ∈ range n, tw n j*f n j = 2*∑ j ∈ range n, f n j := by
      rw [mul_sum]; /-> ⊢ ∑ j ∈ range n, tw n j * f n j = ∑ i ∈ range n, 2 * f n i -/ exact sum_congr rfl fun j hj => by simp [tw,(mem_range.1 hj).ne]
    rw [this]; simp [sum_range_succ,sum_add_distrib,tw,h _ n]; /-> ⊢ ∑ x ∈ range n, ∑ j ∈ range n, f x j + ∑ j ∈ range n, f n j + (∑ j ∈ range n, f n j + f n n) = ∑ x ∈ range n, ∑ j ∈ range n, f x j + (2 * ∑ j ∈ range n, f n j + f n n) -/ ring
lemma sing {f : Space → ℝ} (h : Dec f) {p : ℕ} (hp : p<3) : ∃ C, ∀ c, Integrable (fun x => 1/‖x-c‖^p*f x) ∧ ∫ x, ‖1/‖x-c‖^p*f x‖ ≤ C := by
  have I : IntegrableOn (fun x : Space => 1/‖x‖^p) (Metric.ball 0 1) :=
    integrableOn_ball_of_norm_le_rpow (C := 1) (α := p) (by simp) (by simpa using hp) (ae_of_all _ fun x => by simp) (Measurable.aestronglyMeasurable (by fun_prop))
  have J := I.integrable_indicator measurableSet_ball
  --> J : Integrable ((Metric.ball 0 1).indicator fun x => 1 / ‖x‖ ^ p) volume
  obtain ⟨cf,C,hC⟩ := h.b
  --> cf : Continuous f;  C : ℝ;  hC : ∀ (x : Space), |f x| ≤ C
  have K (c : Space) := ((HM.mk (J.comp_sub_right c) (integral_sub_right_eq_self _ c)).c C).add (hm h.i.abs)
  --> K : ∀ (c : Space), HM volume (fun x => C * (Metric.ball 0 1).indicator (fun x => 1 / ‖x‖ ^ p) (x - c) + |f x|) (C * ∫ (x : Space), (Metric.ball 0 1).indicator (fun x => 1 / ‖x‖ ^ p) x ∂volume + ∫ (x : Space), |f x|)
  have L (c x : Space) : ‖1/‖x-c‖^p*f x‖ ≤ C*(Metric.ball 0 1).indicator (fun x : Space => 1/‖x‖^p) (x-c)+|f x| := by
    rw [norm_mul,Real.norm_of_nonneg (by positivity),Real.norm_eq_abs]
    --> ⊢ 1 / ‖x - c‖ ^ p * |f x| ≤ C * (Metric.ball 0 1).indicator (fun x => 1 / ‖x‖ ^ p) (x - c) + |f x|
    by_cases e : ‖x-c‖<1
    --> e : ‖x - c‖ < 1
    · rw [Set.indicator_of_mem (by simpa using e)]; /-> ⊢ 1 / ‖x - c‖ ^ p * |f x| ≤ C * (1 / ‖x - c‖ ^ p) + |f x| -/ nlinarith [hC x,abs_nonneg (f x),show 0≤1/‖x-c‖^p by positivity]
    --> e : ¬‖x - c‖ < 1
    · rw [Set.indicator_of_notMem (by simpa using e),mul_zero,zero_add]
      --> ⊢ 1 / ‖x - c‖ ^ p * |f x| ≤ |f x|
      exact mul_le_of_le_one_left (abs_nonneg _) (div_le_one_of_le₀ (one_le_pow₀ (not_lt.1 e)) (by positivity))
  have M (c) := (K c).i.mono' (Measurable.aestronglyMeasurable (by fun_prop)) (ae_of_all _ (L c))
  --> M : ∀ (c : Space), Integrable (fun a => 1 / ‖a - c‖ ^ p * f a) volume
  exact ⟨_,fun c => ⟨M c,(hm (M c).norm).le (K c) (L c)⟩⟩
lemma Dec.s {f : Space → ℝ} (h : Dec f) (c) {p : ℕ} (hp : p<3) : Integrable (fun x => 1/‖x-c‖^p*f x) := ((sing h hp).choose_spec c).1
lemma Dec.s1 {f : Space → ℝ} (h : Dec f) (c) : Integrable (fun x => 1/‖x-c‖*f x) := by simpa only [pow_one] using h.s c (p := 1) (by norm_num)
def Hy (a α β ρ : ℝ) := (α-α*α)/(ρ*ρ)+2*β*(1-α)/ρ-(β*β+2*a*(α+β*ρ))
lemma lhardy {u} (h : Nice u) (c : Space) {a α β η : ℝ} (ha : 0≤a) (hα : 0≤α) (hβ : 0≤β) (hη : 0<η) :
    ∃ F, HI F 0 ∧ ∀ x, gs a c x*Hy a α β (√(dd x c+η))*u x^2 ≤ gs a c x*gr u u x+F x := by
  have P (x) : 0<dd x c+η := by linarith [dd_nn x c]
  have P' (x) := Real.sqrt_pos.2 (P x)
  --> P' : ∀ (x : Space), 0 < √(dd x c + η)
  let ι (x) := (√(dd x c+η))⁻¹
  let n (k) (x : Space) := (x k-c k)*ι x
  have ιp (x) : 0<ι x := inv_pos.2 (P' x)
  have bι : Bd ι := ⟨Continuous.inv₀ (by unfold dd; fun_prop) fun x => (P' x).ne',(√η)⁻¹,fun x => by
    --> x : Space  ⊢ |ι x| ≤ (√η)⁻¹
    rw [abs_of_pos (ιp x)]; simp only [ι]; gcongr; /-> ⊢ η ≤ dd x c + η -/ linarith [dd_nn x c]⟩
  have bn (k) : Bd (n k) := ⟨Continuous.mul (by fun_prop) bι.1,1,fun x => by
    --> k : Fin 3;  x : Space  ⊢ |n k x| ≤ 1
    simp only [n]; rw [abs_mul,abs_of_pos (ιp x),mul_inv_le_iff₀ (P' x),one_mul]; /-> ⊢ |x.ofLp k - c.ofLp k| ≤ √(dd x c + η) -/ exact Real.abs_le_sqrt (by linarith [dd_k x c k])⟩
  have bw := gs_b ha c
  --> bw : Bd (gs a c)
  have bx (k) : Bd fun x => a*((x k-c k)*gs a c x) := by
    rcases ha.eq_or_lt with rfl|ha
    --> ha : 0 ≤ 0;  bw : Bd (gs 0 c)  ⊢ Bd fun x => 0 * ((x.ofLp k - c.ofLp k) * gs 0 c x)
    · simpa using Bd.const 0
    --> ha : 0 < a
    · exact (Bd.const _).mul (xg_b ha c k)
  have pι (k x) : PD k ι x (-(n k x*ι x^2)) :=
    ((pd_dd k x c).cmp ((((hasDerivAt_id' _).add_const η).sqrt (P x).ne').inv (P' x).ne')).eq (by simp only [n,ι]; /-> k : Fin 3;  x : Space  ⊢ -(1 / (2 * √(dd x c + η))) / √(dd x c + η) ^ 2 * (2 * (x.ofLp k - c.ofLp k)) = -((x.ofLp k - c.ofLp k) * (√(dd x c + η))⁻¹ * (√(dd x c + η))⁻¹ ^ 2) -/ ring)
  let s (x) := α*ι x+β
  have bs : Bd s := ((Bd.const _).mul bι).add (.const _)
  let B (k x) := gs a c x*(n k x*s x)
  let D (k x) := gs a c x*(α*ι x^2*(1-2*n k x^2)+β*ι x*(1-n k x^2))-a*((x k-c k)*gs a c x)*(2*n k x*s x)
  have pB (k x) : PD k (B k) x (D k x) := ((pd_gs k a c x).mul (((pd_x k k x (c k)).mul (pι k x)).mul (((pι k x).c α).cmp ((hasDerivAt_id' _).add_const β)))).eq (by simp only [D,n,s,if_true]; /-> k : Fin 3;  x : Space  ⊢ (long) -/ ring)
  have bB (k) : Bd (B k) := bw.mul ((bn k).mul bs)
  have bD (k) : Bd (D k) := by
    have := bn k
    --> this : Bd (n k)
    exact (bw.mul (by clear_value n ι; fun_prop)).sub ((bx k).mul (((Bd.const _).mul this).mul bs))
  have H (k) := ibp (fun x => (pB k x).mul ((h.p k x).mul (h.p k x))) ((bB k).d (h.d.mul h.d))
    (((bB k).d ((h.d.mul (h.g k)).add (h.d.mul (h.g k)))).add (((bD k).d (h.d.mul h.d)).eq fun x => mul_comm _ _))
  --> H : ∀ (k : Fin 3), HI (fun x => B k x * (u x * dv k u x + u x * dv k u x) + u x * u x * D k x) 0
  refine ⟨_,(HM.sum univ fun k _ => H k).eq (fun _ => rfl) (by simp),fun x => ?_⟩
  --> x : Space
  --> ⊢ … ≤ gs a c x * gr u u x + ∑ i, (B i x * (u x * dv i u x + u x * dv i u x) + u x * u x * D i x)
  have g := gs_pos a c x
  --> g : 0 < gs a c x
  have i := ιp x
  --> i : 0 < ι x
  have r := P' x
  --> r : 0 < √(dd x c + η)
  have ν : 0 ≤ 1-dd x c*ι x^2 := by
    simp only [ι]; rw [inv_pow,Real.sq_sqrt (P x).le,sub_nonneg,mul_inv_le_iff₀ (P x)]; /-> ⊢ dd x c ≤ 1 * (dd x c + η) -/ linarith
  have : 0 ≤ gs a c x*(∑ k, (dv k u x+n k x*s x*u x)^2+u x^2*(1-dd x c*ι x^2)*(2*α*ι x^2+β*ι x+s x^2+2*a*(α+β*√(dd x c+η)))) := by positivity
  refine sub_nonneg.1 (this.trans_eq ?_)
  --> ⊢ gs a c x * (∑ k, (dv k u x + n k x * s x * u x) ^ 2 + u x ^ 2 * (1 - dd x c * ι x ^ 2) * (2 * α * ι x ^ 2 + β * ι x + s x ^ 2 + 2 * a * (α + β * √(dd x c + η)))) = … - gs a c x * Hy a α β √(dd x c + η) * u x ^ 2
  simp only [Fin.sum_univ_three,gr,B,D,n,s,ι,Hy]
  generalize √(dd x c+η) = ρ at r
  --> ρ : ℝ;  r : 0 < ρ  ⊢ (long)
  unfold dd; field_simp; ring
lemma hardy {u} (h : Nice u) (c : Space) : ∫ x, 1/‖x-c‖^2*u x^2 ≤ 4*∫ x, gr u u x := by
  have I := h.d.sq.s c (p := 2) (by norm_num)
  --> I : Integrable (fun x => 1 / ‖x - c‖ ^ 2 * u x ^ 2) volume
  have cu := h.d.b.1
  --> cu : Continuous u
  have m (η : ℝ) : AEStronglyMeasurable (fun x => 1/(‖x-c‖^2+η)*u x^2) volume := Measurable.aestronglyMeasurable (by fun_prop)
  have ne : ∀ᵐ x : Space, 0<‖x-c‖ := by filter_upwards [Measure.ae_ne volume c] with x hx; /-> x : Space;  hx : x ≠ c -/ simpa [sub_eq_zero] using hx
  have b (η : ℝ) (e : 0<η) : ∀ᵐ x : Space, ‖1/(‖x-c‖^2+η)*u x^2‖ ≤ 1/‖x-c‖^2*u x^2 := by
    filter_upwards [ne] with x hx; rw [Real.norm_of_nonneg (by positivity)]; gcongr; /-> x : Space;  hx : 0 < ‖x - c‖  ⊢ ‖x - c‖ ^ 2 ≤ ‖x - c‖ ^ 2 + η -/ linarith
  refine le_of_tendsto (tendsto_integral_filter_of_dominated_convergence (l := 𝓝[>] (0:ℝ)) _ (.of_forall m) (eventually_nhdsWithin_of_forall b) I ?_) (eventually_nhdsWithin_of_forall fun η (e : 0<η) => ?_)
  --> ⊢ ∀ᵐ (a : Space), Tendsto (fun n => 1 / (‖a - c‖ ^ 2 + n) * u a ^ 2) (𝓝[>] 0) (𝓝 (1 / ‖a - c‖ ^ 2 * u a ^ 2))
  · filter_upwards [ne] with x hx
    --> x : Space;  hx : 0 < ‖x - c‖
    --> ⊢ Tendsto (fun n => 1 / (‖x - c‖ ^ 2 + n) * u x ^ 2) (𝓝[>] 0) (𝓝 (1 / ‖x - c‖ ^ 2 * u x ^ 2))
    have : ContinuousAt (fun η => 1/(‖x-c‖^2+η)*u x^2) 0 := by fun_prop (disch := positivity)
    simpa using this.tendsto.mono_left nhdsWithin_le_nhds
  --> η : ℝ;  e : 0 < η  ⊢ ∫ (a : Space), 1 / (‖a - c‖ ^ 2 + η) * u a ^ 2 ≤ 4 * ∫ (x : Space), gr u u x
  · obtain ⟨F,a,k⟩ := lhardy h c le_rfl (α := 1/2) (by norm_num) le_rfl e
    --> F : Space → ℝ;  a : HI F 0
    --> k : ∀ (x : Space), gs 0 c x * Hy 0 (1 / 2) 0 √(dd x c + η) * u x ^ 2 ≤ gs 0 c x * gr u u x + F x
    refine ((hm (I.mono' (m η) (b η e))).le (((gr_d h h).h.add a).c 4) fun x => ?_).trans (by simp)
    --> x : Space  ⊢ 1 / (‖x - c‖ ^ 2 + η) * u x ^ 2 ≤ 4 * (gr u u x + F x)
    have := k x
    --> this : gs 0 c x * Hy 0 (1 / 2) 0 √(dd x c + η) * u x ^ 2 ≤ gs 0 c x * gr u u x + F x
    rw [Hy,dd_n,Real.mul_self_sqrt (by positivity)] at this
    --> this : gs 0 c x * ((1 / 2 - 1 / 2 * (1 / 2)) / (‖x - c‖ ^ 2 + η) + 2 * 0 * (1 - 1 / 2) / √(‖x - c‖ ^ 2 + η) - (0 * 0 + 2 * 0 * (1 / 2 + 0 * √(‖x - c‖ ^ 2 + η)))) * u x ^ 2 ≤ gs 0 c x * gr u u x + F x
    simp only [gs,zero_mul,neg_zero,Real.exp_zero] at this; /-> this : 1 * (… - (0 + 2 * 0 * (1 / 2 + 0))) * u x ^ 2 ≤ 1 * gr u u x + F x -/ linear_combination 4*this
section
variable {α β : Type} [TopologicalSpace α] [MeasurableSpace α] [OpensMeasurableSpace α] [SecondCountableTopology α]
 [TopologicalSpace β] [MeasurableSpace β] [OpensMeasurableSpace β] [SecondCountableTopology β]
 (μ : Measure α) (ν : Measure β) [IsProbabilityMeasure μ] [IsProbabilityMeasure ν]
def Poin (f g : α → ℝ) := ∫ x, f x^2 ∂μ - (∫ x, f x ∂μ)^2 ≤ ∫ x, g x ∂μ
lemma vari {f : α → ℝ} (h : Bd f) (c : ℝ) : HM μ (fun x => (f x-c)^2) (∫ x, f x^2 ∂μ-2*c*∫ x, f x ∂μ+c^2) :=
  (((hm h.sq.i).sub ((hm h.i).c (2*c))).add (hm (integrable_const (μ := μ) (c^2)))).eq (fun x => by ring) (by simp)
lemma Bd.par {f : α × β → ℝ} (h : Bd f) {w : β → ℝ} {ν : Measure β} (hw : Integrable w ν) : Bd fun x => ∫ y, f (x,y)*w y ∂ν := by
  obtain ⟨C,k⟩ := h.2
  --> C : ℝ;  k : ∀ (x : α × β), |f x| ≤ C
  have := h.1
  --> this : Continuous[instTopologicalSpaceProd, _] f
  have b (x) : ∀ᵐ y ∂ν, ‖f (x,y)*w y‖ ≤ C*‖w y‖ := ae_of_all _ fun y => by rw [norm_mul]; gcongr; /-> x : α;  y : β  ⊢ ‖f (x, y)‖ ≤ C -/ exact k _
  exact ⟨continuous_of_dominated (fun x => ((h.cmp (by fun_prop)).im hw).1) b (hw.norm.const_mul C) (ae_of_all _ fun y => by fun_prop),_,fun x => norm_integral_le_of_norm_le (hw.norm.const_mul C) (b x)⟩
lemma efron {f g k : α × β → ℝ} (hf : Bd f) (hg : Bd g) (hk : Bd k) (A : ∀ y, Poin μ (fun x => f (x,y)) (fun x => g (x,y)))
    (B : ∀ x, Poin ν (fun y => f (x,y)) (fun y => k (x,y))) : Poin (μ.prod ν) f (fun p => g p+k p) := by
  have X {f : α × β → ℝ} (h : Bd f) : HM μ (fun x => ∫ y, f (x,y) ∂ν) (∫ p, f p ∂μ.prod ν) := ⟨(h.i (μ := μ.prod ν)).integral_prod_left,(integral_prod _ h.i).symm⟩
  have Y {f : α × β → ℝ} (h : Bd f) : HM ν (fun y => ∫ x, f (x,y) ∂μ) (∫ p, f p ∂μ.prod ν) := ⟨(h.i (μ := μ.prod ν)).integral_prod_right,(integral_prod_symm _ h.i).symm⟩
  have a : Bd fun x => ∫ y, f (x,y) ∂ν := by simpa using hf.par (integrable_const (μ := ν) (1:ℝ))
  have b : Bd fun y => ∫ x, f (x,y) ∂μ := by simpa using (hf.cmp continuous_swap).par (integrable_const (μ := μ) (1:ℝ))
  have d := (hf.sub (b.cmp continuous_snd)).sq
  --> d : Bd fun x => (f x - ∫ (x_1 : α), f (x_1, x.2) ∂μ) ^ 2
  have h1 := ((X hf.sq).sub (hm a.sq.i)).le (X hk) B
  --> h1 : ∫ (p : α × β), f p ^ 2 ∂μ.prod ν - ∫ (x : α), (∫ (y : β), f (x, y) ∂ν) ^ 2 ∂μ ≤ ∫ (p : α × β), k p ∂μ.prod ν
  have h2 := (Y d).le (Y hg) fun y => by
    --> y : β  ⊢ ∫ (x : α), (f (x, y) - ∫ (x_1 : α), f (x_1, (x, y).2) ∂μ) ^ 2 ∂μ ≤ ∫ (x : α), g (x, y) ∂μ
    dsimp only; rw [(vari μ (f := fun x => f (x,y)) (hf.cmp (by fun_prop)) _).e]; have := A y; unfold Poin at this; /-> this : ∫ (x : α), (fun x => f (x, y)) x ^ 2 ∂μ - (∫ (x : α), (fun x => f (x, y)) x ∂μ) ^ 2 ≤ ∫ (x : α), (fun x => g (x, y)) x ∂μ  ⊢ ∫ (x : α), f (x, y) ^ 2 ∂μ - (2 * ∫ (x : α), f (x, y) ∂μ) * ∫ (x : α), f (x, y) ∂μ + (∫ (x : α), f (x, y) ∂μ) ^ 2 ≤ ∫ (x : α), g (x, y) ∂μ -/ linarith
  --> h2 : ∫ (p : α × β), (f p - ∫ (x : α), f (x, p.2) ∂μ) ^ 2 ∂μ.prod ν ≤ ∫ (p : α × β), g p ∂μ.prod ν
  have h3 := (vari μ a (∫ p, f p ∂μ.prod ν)).le (X d) fun x => by
    --> x : α
    --> ⊢ (∫ (y : β), f (x, y) ∂ν - ∫ (p : α × β), f p ∂μ.prod ν) ^ 2 ≤ ∫ (y : β), (f (x, y) - ∫ (x_1 : α), f (x_1, (x, y).2) ∂μ) ^ 2 ∂ν
    have c : Bd fun y => f (x,y) := hf.cmp (by fun_prop)
    have := (vari ν (c.sub b) (∫ y, f (x,y) ∂ν-∫ p, f p ∂μ.prod ν)).nn fun _ => sq_nonneg _
    --> this : 0 ≤ ∫ (x_1 : β), (f (x, x_1) - ∫ (x : α), f (x, x_1) ∂μ) ^ 2 ∂ν - 2 * (∫ (y : β), f (x, y) ∂ν - ∫ (p : α × β), f p ∂μ.prod ν) * ∫ (x_1 : β), f (x, x_1) - ∫ (x : α), f (x, x_1) ∂μ ∂ν + (∫ (y : β), f (x, y) ∂ν - ∫ (p : α × β), f p ∂μ.prod ν) ^ 2
    rw [((hm c.i).sub (Y hf)).e] at this; dsimp only; /-> this : 0 ≤ … - … * (∫ (x_1 : β), f (x, x_1) ∂ν - ∫ (p : α × β), f p ∂μ.prod ν) + …  ⊢ … ≤ ∫ (y : β), (f (x, y) - ∫ (x : α), f (x, y) ∂μ) ^ 2 ∂ν -/ linarith
  --> h3 : ∫ (x : α), (∫ (y : β), f (x, y) ∂ν) ^ 2 ∂μ - (2 * ∫ (p : α × β), f p ∂μ.prod ν) * ∫ (x : α), ∫ (y : β), f (x, y) ∂ν ∂μ + (∫ (p : α × β), f p ∂μ.prod ν) ^ 2 ≤ ∫ (p : α × β), (f p - ∫ (x : α), f (x, p.2) ∂μ) ^ 2 ∂μ.prod ν
  rw [(X hf).e] at h3
  --> h3 : … - (2 * ∫ (p : α × β), f p ∂μ.prod ν) * ∫ (p : α × β), f p ∂μ.prod ν + (∫ (p : α × β), f p ∂μ.prod ν) ^ 2 ≤ …
  unfold Poin; rw [integral_add hg.i hk.i]; /-> ⊢ ∫ (x : α × β), f x ^ 2 ∂μ.prod ν - (∫ (x : α × β), f x ∂μ.prod ν) ^ 2 ≤ ∫ (a : α × β), g a ∂μ.prod ν + ∫ (a : α × β), k a ∂μ.prod ν -/ linarith
end
def gw (a c t : ℝ) := exp (-a*(t-c)^2)/√(π/a)
lemma gw_nn (a c t) : 0 ≤ gw a c t := by unfold gw; positivity
def gμ (a c : ℝ) : Measure ℝ := volume.withDensity fun t => .ofReal (gw a c t)
lemma gμ_i (a c) (f : ℝ → ℝ) : ∫ t, f t ∂gμ a c = ∫ t, f t*gw a c t := by
  rw [gμ,integral_withDensity_eq_integral_toReal_smul (by unfold gw; fun_prop) (by simp)]; /-> ⊢ ∫ (x : ℝ), (ENNReal.ofReal (gw a c x)).toReal • f x ∂volume = ∫ (t : ℝ), f t * gw a c t -/ simp [gw_nn,mul_comm]
lemma gw_i {a : ℝ} (h : 0<a) (c) : HI (gw a c) 1 := ⟨((integrable_exp_neg_mul_sq h).comp_sub_right c).div_const _,by
  --> ⊢ ∫ (x : ℝ), gw a c x = 1
  unfold gw; /-> ⊢ ∫ (x : ℝ), exp (-a * (x - c) ^ 2) / √(π / a) = 1 -/ rw [integral_div,integral_sub_right_eq_self (fun t => exp (-a*t^2)),integral_gaussian,div_self (by positivity)]⟩
lemma gμ_p {a : ℝ} (h : 0<a) (c) : IsProbabilityMeasure (gμ a c) := ⟨by
  rw [gμ,withDensity_apply _ .univ,Measure.restrict_univ,← ofReal_integral_eq_lintegral_ofReal (gw_i h c).i (ae_of_all _ (gw_nn a c)),(gw_i h c).e]; simp⟩
lemma poin1 {a : ℝ} (h : 0<a) (c) {f g : ℝ → ℝ} (hf : Bd f) (hg : Bd g) (d : ∀ t, HasDerivAt f (g t) t) : Poin (gμ a c) f (fun t => 1/(2*a)*g t^2) := by
  have := gμ_p h c
  --> this : IsProbabilityMeasure (gμ a c)
  let q := dslope f c
  have qc : q c = g c := by simp [q,(d c).deriv]
  have qe (t) : f t-f c = (t-c)*q t := (sub_smul_dslope f c t).symm
  have bq : Bd q := by
    obtain ⟨C,k⟩ := hg.2
    --> C : ℝ;  k : ∀ (x : ℝ), |g x| ≤ C
    refine ⟨continuousOn_univ.1 ((continuousOn_dslope univ_mem).2 ⟨hf.1.continuousOn,(d c).differentiableAt⟩),C,fun t => ?_⟩
    --> t : ℝ  ⊢ |q t| ≤ C
    by_cases e : t=c
    --> e : t = c
    · rw [e,qc]; /-> ⊢ |g c| ≤ C -/ exact k c
    --> e : ¬t = c
    have := convex_univ.norm_image_sub_le_of_norm_hasDerivWithin_le (fun t _ => (d t).hasDerivWithinAt) (fun t _ => k t) (Set.mem_univ c) (Set.mem_univ t)
    --> this : ‖f t - f c‖ ≤ C * ‖t - c‖
    rw [qe,norm_mul,mul_comm] at this
    --> this : ‖q t‖ * ‖t - c‖ ≤ C * ‖t - c‖
    exact le_of_mul_le_mul_right this (norm_pos_iff.2 (sub_ne_zero.2 e))
  clear_value q
  have E (t) : (f t-f c)^2/(t-c) = (f t-f c)*q t := by rw [qe]; by_cases e : t-c=0; simp [e]; /-> e : ¬t - c = 0  ⊢ ((t - c) * q t) ^ 2 / (t - c) = (t - c) * q t * q t -/ field_simp
  have D (t) : HasDerivAt (fun t => (f t-f c)*q t) (2*g t*q t-q t^2) t := by
    by_cases e : t=c
    --> e : t = c
    · subst e; rw [hasDerivAt_iff_tendsto_slope,← qc,show 2*q t*q t-q t^2=q t^2 by ring]
      --> this : IsProbabilityMeasure (gμ a t);  qc : q t = g t
      --> qe : ∀ (t_1 : ℝ), f t_1 - f t = (t_1 - t) * q t_1
      --> E : ∀ (t_1 : ℝ), (f t_1 - f t) ^ 2 / (t_1 - t) = (f t_1 - f t) * q t_1
      --> ⊢ Tendsto (slope (fun t_1 => (f t_1 - f t) * q t_1) t) (𝓝[≠] t) (𝓝 (q t ^ 2))
      refine ((bq.sq.1.tendsto t).mono_left nhdsWithin_le_nhds).congr' (eventually_nhdsWithin_of_forall fun y hy => ?_)
      --> y : ℝ;  hy : y ∈ {t}ᶜ  ⊢ q y ^ 2 = slope (fun t_1 => (f t_1 - f t) * q t_1) t y
      have : y-t≠0 := sub_ne_zero.2 hy
      simp only [slope_def_field,qe]; field_simp; /-> ⊢ q y ^ 2 * (y - t) = q y ^ 2 * (y - t) - t * (1 - 1) * q t ^ 2 -/ ring
    --> e : ¬t = c
    have e := sub_ne_zero.2 e
    --> e : t - c ≠ 0
    simp only [← E]
    --> ⊢ HasDerivAt (fun t => (f t - f c) ^ 2 / (t - c)) (2 * g t * q t - q t ^ 2) t
    refine ((((d t).sub_const (f c)).fun_pow 2).div ((hasDerivAt_id' t).sub_const c) e).congr_deriv ?_
    --> ⊢ (↑2 * (f t - f c) ^ (2 - 1) * g t * (t - c) - (f t - f c) ^ 2 * 1) / (t - c) ^ 2 = 2 * g t * q t - q t ^ 2
    simp only [qe]; field_simp; /-> ⊢ ↑2 * ((t - c) * q t) ^ (2 - 1) * g t - (t - c) * q t ^ 2 = (t - c) * q t * (g t * 2 - q t) -/ ring
  have b : Bd fun t => 2*g t*q t-q t^2-2*a*(f t-f c)^2 := by fun_prop
  have Z : HM (gμ a c) _ 0 := ⟨b.i,by
    --> ⊢ ∫ (x : ℝ), 2 * g x * q x - q x ^ 2 - 2 * a * (f x - f c) ^ 2 ∂gμ a c = 0
    rw [gμ_i]
    --> ⊢ ∫ (t : ℝ), (2 * g t * q t - q t ^ 2 - 2 * a * (f t - f c) ^ 2) * gw a c t = 0
    refine integral_eq_zero_of_hasDerivAt_of_integrable (fun t => ?_) (b.im (gw_i h c).i) (((hf.sub (.const (f c))).mul bq).im (gw_i h c).i)
    --> t : ℝ  ⊢ HasDerivAt (fun x => (f x - f c) * q x * gw a c x) (… * gw a c t) t
    refine ((D t).mul (((((hasDerivAt_id' t).sub_const c).fun_pow 2).const_mul (-a)).exp.div_const (√(π/a)))).congr_deriv ?_
    --> ⊢ (2 * g t * q t - q t ^ 2) * (exp (-a * (t - c) ^ 2) / √(π / a)) + (f t - f c) * q t * (exp (-a * (t - c) ^ 2) * (-a * (↑2 * (t - c) ^ (2 - 1) * 1)) / √(π / a)) = … * gw a c t
    simp only [gw,qe]; /-> ⊢ … + (t - c) * q t * q t * … = (2 * g t * q t - q t ^ 2 - 2 * a * ((t - c) * q t) ^ 2) * (exp (-a * (t - c) ^ 2) / √(π / a)) -/ ring⟩
  --> Z : HM (gμ a c) (fun t => 2 * g t * q t - q t ^ 2 - 2 * a * (f t - f c) ^ 2) 0
  have := ((vari _ hf (f c)).add (Z.c (1/(2*a)))).le (hm ((Bd.const (1/(2*a))).mul hg.sq).i) fun t => by
    --> t : ℝ
    --> ⊢ (f t - f c) ^ 2 + 1 / (2 * a) * (2 * g t * q t - q t ^ 2 - 2 * a * (f t - f c) ^ 2) ≤ 1 / (2 * a) * g t ^ 2
    field_simp; /-> ⊢ (f t - f c) ^ 2 * 2 * a + (q t * (2 * g t - q t) - (f t - f c) ^ 2 * 2 * a) ≤ g t ^ 2 -/ nlinarith [sq_nonneg (g t-q t)]
  --> this : ∫ (x : ℝ), f x ^ 2 ∂gμ a c - 2 * f c * ∫ (x : ℝ), f x ∂gμ a c + f c ^ 2 + 1 / (2 * a) * 0 ≤ ∫ (x : ℝ), 1 / (2 * a) * g x ^ 2 ∂gμ a c
  unfold Poin; /-> ⊢ ∫ (x : ℝ), f x ^ 2 ∂gμ a c - (∫ (x : ℝ), f x ∂gμ a c) ^ 2 ≤ ∫ (x : ℝ), (fun t => 1 / (2 * a) * g t ^ 2) x ∂gμ a c -/ nlinarith [sq_nonneg (∫ t, f t ∂gμ a c-f c)]
def e3 (p : ℝ × ℝ × ℝ) : Space := !₂[p.1,p.2.1,p.2.2]
lemma e3_i (f : Space → ℝ) : ∫ x, f x = ∫ p, f (e3 p) := …  -- left out, as it's proved elsewhere
lemma e3_e (x y z) : e3 (x,y,z) = x•ek 0+y•ek 1+z•ek 2 := by ext i; /-> i : Fin 3  ⊢ (e3 (x, y, z)).ofLp i = (x • ek 0 + y • ek 1 + z • ek 2).ofLp i -/ fin_cases i <;> simp [e3,ek]
lemma poin {u} (h : Nice u) {a : ℝ} (ha : 0<a) (c) : (∫ x, gs a c x*u x^2) - 1/(2*a)*(∫ x, gs a c x*gr u u x) ≤ (∫ x, gs a c x*u x)^2/p32 (π/a) := by
  have := gμ_p ha
  --> this : ∀ (c : ℝ), IsProbabilityMeasure (gμ a c)
  have ce : Continuous e3 := by unfold e3; /-> ⊢ Continuous fun p => !₂[p.1, p.2.1, p.2.2] -/ fun_prop
  have bu := h.d.b.cmp ce
  --> bu : Bd fun x => u (e3 x)
  have bd (k) := (h.g k).b.cmp ce
  --> bd : ∀ (k : Fin 3), Bd fun x => dv k u (e3 x)
  have bg (k) := (Bd.const (1/(2*a))).mul (bd k).sq
  --> bg : ∀ (k : Fin 3), Bd fun x => 1 / (2 * a) * dv k u (e3 x) ^ 2
  have P (k) (l : ℝ → Space) (b) (e : ∀ t, l t = t•ek k+b) : Poin (gμ a (c k)) (fun t => u (l t)) (fun t => 1/(2*a)*dv k u (l t)^2) := by
    simp only [e]
    --> ⊢ Poin (gμ a (c.ofLp k)) (fun t => u (t • ek k + b)) fun t => 1 / (2 * a) * dv k u (t • ek k + b) ^ 2
    refine poin1 ha _ (h.d.b.cmp (by fun_prop)) ((h.g k).b.cmp (by fun_prop)) fun t => ?_
    --> t : ℝ  ⊢ HasDerivAt (fun t => u (t • ek k + b)) (dv k u (t • ek k + b)) t
    exact (h.f _).hasFDerivAt.comp_hasDerivAt t (by simpa using ((hasDerivAt_id' t).smul_const (ek k)).add_const b)
  have H := efron (gμ a (c 0)) ((gμ a (c 1)).prod (gμ a (c 2))) bu (bg 0) ((bg 1).add (bg 2))
    (fun (y,z) => P 0 _ (y•ek 1+z•ek 2) fun t => by rw [e3_e]; /-> x✝ : ℝ × ℝ;  y z t : ℝ  ⊢ t • ek 0 + y • ek 1 + z • ek 2 = t • ek 0 + (y • ek 1 + z • ek 2) -/ abel)
    (fun x => efron _ _ (bu.cmp (by fun_prop)) ((bg 1).cmp (by fun_prop)) ((bg 2).cmp (by fun_prop))
      (fun z => P 1 _ (x•ek 0+z•ek 2) fun t => by rw [e3_e]; abel) (fun y => P 2 _ (x•ek 0+y•ek 1) fun t => by rw [e3_e]; /-> x y t : ℝ  ⊢ x • ek 0 + y • ek 1 + t • ek 2 = t • ek 2 + (x • ek 0 + y • ek 1) -/ abel))
  --> H : Poin ((gμ a (c.ofLp 0)).prod ((gμ a (c.ofLp 1)).prod (gμ a (c.ofLp 2)))) (fun x => u (e3 x)) fun p => 1 / (2 * a) * dv 0 u (e3 p) ^ 2 + (1 / (2 * a) * dv 1 u (e3 p) ^ 2 + 1 / (2 * a) * dv 2 u (e3 p) ^ 2)
  have p : 0<p32 (π/a) := p32_pos (by positivity)
  have T (f : Space → ℝ) : ∫ x, gs a c x*f x = p32 (π/a)*∫ p, f (e3 p) ∂(gμ a (c 0)).prod ((gμ a (c 1)).prod (gμ a (c 2))) := by
    unfold gμ
    --> ⊢ ∫ (x : Space), gs a c x * f x = p32 (π / a) * ∫ (p : ℝ × ℝ × ℝ), f (e3 p) ∂(volume.withDensity fun t => ENNReal.ofReal (gw a (c.ofLp 0) t)).prod ((volume.withDensity fun t => ENNReal.ofReal (gw a (c.ofLp 1) t)).prod (volume.withDensity fun t => ENNReal.ofReal (gw a (c.ofLp 2) t)))
    rw [prod_withDensity (by unfold gw; fun_prop) (by unfold gw; fun_prop),prod_withDensity (by unfold gw; fun_prop) (by unfold gw; fun_prop),integral_withDensity_eq_integral_toReal_smul (by unfold gw; fun_prop) (ae_of_all _ fun _ => by finiteness),e3_i,← integral_const_mul]
    --> ⊢ ∫ (p : ℝ × ℝ × ℝ), gs a c (e3 p) * f (e3 p) = ∫ (a_1 : ℝ × ℝ × ℝ), p32 (π / a) * (ENNReal.ofReal (gw a (c.ofLp 0) a_1.1) * (ENNReal.ofReal (gw a (c.ofLp 1) a_1.2.1) * ENNReal.ofReal (gw a (c.ofLp 2) a_1.2.2))).toReal • f (e3 a_1) ∂volume.prod (volume.prod volume)
    refine integral_congr_ae (ae_of_all _ fun p => ?_)
    --> p : ℝ × ℝ × ℝ  ⊢ (fun p => gs a c (e3 p) * f (e3 p)) p = (fun a_1 => …) p
    simp only [ENNReal.toReal_mul,ENNReal.toReal_ofReal (gw_nn ..),gs_p,Fin.prod_univ_three,smul_eq_mul]
    --> ⊢ exp (-a * ((e3 p).ofLp 0 - c.ofLp 0) ^ 2) * exp (-a * ((e3 p).ofLp 1 - c.ofLp 1) ^ 2) * exp (-a * ((e3 p).ofLp 2 - c.ofLp 2) ^ 2) * f (e3 p) = p32 (π / a) * (gw a (c.ofLp 0) p.1 * (gw a (c.ofLp 1) p.2.1 * gw a (c.ofLp 2) p.2.2) * f (e3 p))
    rw [p32_e (by positivity)]; generalize f _ = F; simp [gw,e3]; /-> F : ℝ  ⊢ exp (-(a * (p.1 - c.ofLp 0) ^ 2)) * exp (-(a * (p.2.1 - c.ofLp 1) ^ 2)) * exp (-(a * (p.2.2 - c.ofLp 2) ^ 2)) * F = √(π / a) ^ 3 * (exp (-(a * (p.1 - c.ofLp 0) ^ 2)) / √(π / a) * (exp (-(a * (p.2.1 - c.ofLp 1) ^ 2)) / √(π / a) * (exp (-(a * (p.2.2 - c.ofLp 2) ^ 2)) / √(π / a))) * F) -/ field_simp
  have e (p) : 1/(2*a)*dv 0 u p^2+(1/(2*a)*dv 1 u p^2+1/(2*a)*dv 2 u p^2) = 1/(2*a)*gr u u p := by simp only [gr,Fin.sum_univ_three]; /-> ⊢ … = 1 / (2 * a) * (dv 0 u p * dv 0 u p + dv 1 u p * dv 1 u p + dv 2 u p * dv 2 u p) -/ ring
  simp only [Poin,e,integral_const_mul] at H
  --> H : ∫ (x : ℝ × ℝ × ℝ), u (e3 x) ^ 2 ∂(gμ a (c.ofLp 0)).prod … - (∫ (x : ℝ × ℝ × ℝ), u (e3 x) ∂(gμ a (c.ofLp 0)).prod ((gμ a (c.ofLp 1)).prod (gμ a (c.ofLp 2)))) ^ 2 ≤ 1 / (2 * a) * ∫ (a : ℝ × ℝ × ℝ), gr u u (e3 a) ∂(gμ a (c.ofLp 0)).prod ((gμ a (c.ofLp 1)).prod (gμ a (c.ofLp 2)))
  rw [T,T,T,le_div_iff₀ p]; /-> ⊢ (p32 (π / a) * ∫ (p : ℝ × ℝ × ℝ), u (e3 p) ^ 2 ∂(gμ a (c.ofLp 0)).prod ((gμ a (c.ofLp 1)).prod (gμ a (c.ofLp 2))) - 1 / (2 * a) * (p32 (π / a) * ∫ (p : ℝ × ℝ × ℝ), gr u u (e3 p) ∂(gμ a (c.ofLp 0)).prod ((gμ a (c.ofLp 1)).prod (gμ a (c.ofLp 2))))) * p32 (π / a) ≤ (p32 (π / a) * ∫ (p : ℝ × ℝ × ℝ), u (e3 p) ∂(gμ a (c.ofLp 0)).prod ((gμ a (c.ofLp 1)).prod (gμ a (c.ofLp 2)))) ^ 2 -/ linear_combination p32 (π/a)^2*H
def ht (s D : ℝ) := exp (-(1/s*D))/p32 (π*s)
lemma ht_nn {s : ℝ} (h : 0 < s) (D) : 0≤ ht s D := by unfold ht p32; /-> ⊢ 0 ≤ exp (-(1 / s * D)) / (π * s * √(π * s)) -/ positivity
lemma ht_gs {a : ℝ} (h : 0 < a) (c x) : gs a c x = p32 (π/a)*ht (1/a) (dd x c) := by
  rw [ht,one_div_one_div,mul_one_div,mul_div_cancel₀ _ (p32_pos (by positivity)).ne']; /-> ⊢ gs a c x = exp (-(a * dd x c)) -/ rfl
lemma ht_i {s t : ℝ} (hs : 0 < s) (h : 0 < t) (A B) : HI (fun x => ht s (dd x A)*ht t (dd x B)) (ht (s+t) (dd A B)) := by
  refine ((gg_i (one_div_pos.2 hs) (one_div_pos.2 h) A B).c ((p32 (π*s))⁻¹*(p32 (π*t))⁻¹)).eq (fun x => by unfold ht gs; ring) ?_
  --> ⊢ ht (s + t) (dd A B) = (p32 (π * s))⁻¹ * (p32 (π * t))⁻¹ * ov (1 / s) (1 / t) (dd A B)
  rw [ht,ov,PI,show 1/s*(1/t)/(1/s+1/t)=1/(s+t) by field_simp; ring,show π/(1/s+1/t)=π*s*t/(s+t) by field_simp; /-> ⊢ s + t = t + s -/ ring]
  --> ⊢ exp (-(1 / (s + t) * dd A B)) / p32 (π * (s + t)) = (p32 (π * s))⁻¹ * (p32 (π * t))⁻¹ * (exp (-(1 / (s + t) * dd A B)) * p32 (π * s * t / (s + t)))
  simp (disch := positivity) only [p32_e,Real.sqrt_div,Real.sqrt_mul]; /-> ⊢ exp (-(1 / (s + t) * dd A B)) / (√π * √(s + t)) ^ 3 = ((√π * √s) ^ 3)⁻¹ * ((√π * √t) ^ 3)⁻¹ * (exp (-(1 / (s + t) * dd A B)) * (√π * √s * √t / √(s + t)) ^ 3) -/ field_simp
def Ker (s D : ℝ) := 2/√π*∫ t in 0..(√s)⁻¹, exp (-D*t^2)
abbrev μp : Measure ℝ := volume.restrict (Set.Ioi 0)
lemma aep : ∀ᵐ t ∂μp, 0 < t := ae_restrict_mem measurableSet_Ioi
lemma ker_i {s : ℝ} (h : 0 < s) (D) : HM μp (fun t => π*ht (s+t) D) (Ker s D) := by
  have F (y) := ((show Continuous fun t : ℝ => exp (-D*t^2) by fun_prop).integral_hasStrictDerivAt 0 y).hasDerivAt
  --> F : ∀ (y : ℝ), HasDerivAt (fun u => ∫ (x : ℝ) in 0..u, exp (-D * x ^ 2)) (exp (-D * y ^ 2)) y
  have d (t) (k : t ∈ Set.Ici (0:ℝ)) : HasDerivAt (fun t => -Ker (s+t) D) (π*ht (s+t) D) t := by
    have p : 0 < s+t := add_pos_of_pos_of_nonneg h k
    refine (((F _).comp t ((((hasDerivAt_id' t).const_add s).sqrt p.ne').inv (by positivity))).const_mul (2/√π)).neg.congr_deriv ?_
    --> ⊢ -(2 / √π * (exp (-D * (fun y => √(s + y))⁻¹ t ^ 2) * (-(1 / (2 * √(s + t))) / √(s + t) ^ 2))) = π * ht (s + t) D
    simp only [ht,p32,Pi.inv_apply,inv_pow,Real.sq_sqrt p.le,Real.sqrt_mul Real.pi_pos.le]; /-> ⊢ -(2 / √π * (exp (-D * (s + t)⁻¹) * (-(1 / (2 * √(s + t))) / (s + t)))) = π * (exp (-(1 / (s + t) * D)) / (π * (s + t) * (√π * √(s + t)))) -/ field_simp
  have n (t) (k : t ∈ Set.Ioi (0:ℝ)) : 0≤π*ht (s+t) D := mul_nonneg Real.pi_pos.le (ht_nn (add_pos h k) D)
  have T : Tendsto (fun t => -Ker (s+t) D) atTop (𝓝 0) := by
    simpa [Ker] using (((F 0).continuousAt.tendsto.comp (tendsto_inv_atTop_zero.comp (Real.tendsto_sqrt_atTop.comp (tendsto_atTop_add_const_left _ s tendsto_id)))).const_mul (2/√π)).neg
  exact ⟨integrableOn_Ioi_deriv_of_nonneg' d n T,by simpa using integral_Ioi_of_hasDerivAt_of_nonneg' d n T⟩
lemma cou0 {r : ℝ} (h : 0 < r) : 2/√π*∫ t in Set.Ioi 0, exp (-r^2*t^2) = 1/r := by
  rw [integral_gaussian_Ioi,Real.sqrt_div Real.pi_pos.le,Real.sqrt_sq h.le]; field_simp
lemma cou_i {r : ℝ} (h : 0 < r) : ∫ t, π*ht t (r^2) ∂μp = 1/r := by
  rw [← cou0 h,← integral_const_mul,← integral_comp_rpow_Ioi (fun t => π*ht t (r^2)) (p := -2) (by norm_num)]
  --> ⊢ ∫ (x : ℝ) in Set.Ioi 0, (|(-2)| * x ^ (-2 - 1)) • (π * ht (x ^ (-2)) (r ^ 2)) = ∫ (a : ℝ) in Set.Ioi 0, 2 / √π * exp (-r ^ 2 * a ^ 2)
  refine setIntegral_congr_fun measurableSet_Ioi fun t (k : 0 < t) => ?_
  --> t : ℝ;  k : 0 < t
  --> ⊢ (|(-2)| * t ^ (-2 - 1)) • (π * ht (t ^ (-2)) (r ^ 2)) = 2 / √π * exp (-r ^ 2 * t ^ 2)
  norm_num [ht,p32,Real.rpow_neg k.le,Real.sqrt_mul Real.pi_pos.le,Real.sqrt_sq k.le]; /-> ⊢ 2 * (t ^ 3)⁻¹ * (π * (exp (-(t ^ 2 * r ^ 2)) / (π * (t ^ 2)⁻¹ * (√π * t⁻¹)))) = 2 / √π * exp (-(r ^ 2 * t ^ 2)) -/ field_simp
lemma ker_le (s : ℝ) {r : ℝ} (h : 0 < r) : Ker s (r^2)≤ 1/r := by
  rw [← cou0 h,Ker,intervalIntegral.integral_of_le (by positivity)]
  --> ⊢ 2 / √π * ∫ (x : ℝ) in Set.Ioc 0 (√s)⁻¹, exp (-r ^ 2 * x ^ 2) ∂volume ≤ 2 / √π * ∫ (t : ℝ) in Set.Ioi 0, exp (-r ^ 2 * t ^ 2)
  exact mul_le_mul_of_nonneg_left (setIntegral_mono_set (integrable_exp_neg_mul_sq (by positivity)).integrableOn (ae_of_all _ fun _ => (Real.exp_pos _).le) Set.Ioc_subset_Ioi_self.eventuallyLE) (by positivity)
lemma ker_nn (s D) : 0≤ Ker s D := mul_nonneg (by positivity) (intervalIntegral.integral_nonneg (by positivity) fun _ _ => by positivity)
lemma ker_s {s t : ℝ} (h : 0 < s) (k : s≤ t) (D) : Ker t D≤ Ker s D :=
  mul_le_mul_of_nonneg_left (intervalIntegral.integral_mono_interval le_rfl (by positivity) (by gcongr) (ae_of_all _ fun _ => (Real.exp_pos _).le) (Continuous.intervalIntegrable (by fun_prop) _ _)) (by positivity)
lemma ker_D (s) {D E : ℝ} (k : D≤ E) : Ker s E≤ Ker s D :=
  mul_le_mul_of_nonneg_left (intervalIntegral.integral_mono (by positivity) (Continuous.intervalIntegrable (by fun_prop) _ _) (Continuous.intervalIntegrable (by fun_prop) _ _) fun t => by dsimp only; gcongr) (by positivity)
lemma ker_0 (s) : Ker s 0 = 2*(1/√π/√s) := by simp [Ker]; /-> ⊢ 2 / √π * (√s)⁻¹ = 2 * ((√π)⁻¹ / √s) -/ ring
lemma kr_e {s : ℝ} (h : 0 < s) (D) : kr s D = Ker s D := by
  simp only [kr]; split_ifs with k
  --> k : s < D * 1000000000  ⊢ erf (√D / √s) / √D = Ker s D
  · have p : 0 < D := by linarith
    have := intervalIntegral.integral_comp_mul_left (a := 0) (b := (√s)⁻¹) (fun t => exp (-t^2)) (Real.sqrt_pos.2 p).ne'
    --> this : ∫ (x : ℝ) in 0..(√s)⁻¹, exp (-(√D * x) ^ 2) = (√D)⁻¹ • ∫ (x : ℝ) in √D * 0..√D * (√s)⁻¹, exp (-x ^ 2)
    simp only [mul_pow,Real.sq_sqrt p.le,mul_zero] at this
    --> this : ∫ (x : ℝ) in 0..(√s)⁻¹, exp (-(D * x ^ 2)) = (√D)⁻¹ • ∫ (x : ℝ) in 0..√D * (√s)⁻¹, exp (-x ^ 2)
    simp only [Ker,neg_mul,this,Numerics.erf,div_eq_mul_inv,smul_eq_mul]; /-> ⊢ (2 * (√π)⁻¹ * ∫ (t : ℝ) in 0..√D * (√s)⁻¹, exp (-t ^ 2)) * (√D)⁻¹ = 2 * (√π)⁻¹ * ((√D)⁻¹ * ∫ (t : ℝ) in 0..√D * (√s)⁻¹, exp (-t ^ 2)) -/ ring
  --> k : ¬s < D * 1000000000  ⊢ 2 / √PI / √s * boys 0 (D / s) = Ker s D
  · have := intervalIntegral.smul_integral_comp_mul_left (a := 0) (b := 1) (fun t => exp (-D*t^2)) (√s)⁻¹
    --> this : (√s)⁻¹ • ∫ (x : ℝ) in 0..1, exp (-D * ((√s)⁻¹ * x) ^ 2) = ∫ (x : ℝ) in (√s)⁻¹ * 0..(√s)⁻¹ * 1, exp (-D * x ^ 2)
    simp only [mul_zero,mul_one,mul_pow,inv_pow,Real.sq_sqrt h.le] at this
    --> this : (√s)⁻¹ • ∫ (x : ℝ) in 0..1, exp (-D * (s⁻¹ * x ^ 2)) = ∫ (x : ℝ) in 0..(√s)⁻¹, exp (-D * x ^ 2)
    rw [Ker,← this]; /-> ⊢ 2 / √PI / √s * boys 0 (D / s) = 2 / √π * (√s)⁻¹ • ∫ (x : ℝ) in 0..1, exp (-D * (s⁻¹ * x ^ 2)) -/ simp [boys,PI,div_eq_mul_inv,mul_assoc]
lemma conv {s t : ℝ} (h : 0 < s) (k : 0≤ t) (A B) : HI (fun x => (∫ σ, π*ht (t+σ) (dd x B) ∂μp)*ht s (dd x A)) (Ker (s+t) (dd A B)) := by
  let F (x : Space) (σ : ℝ) := π*ht (t+σ) (dd x B)*ht s (dd x A)
  have H (σ) (p : 0 < σ) : HI (fun x => F x σ) (π*ht (s+t+σ) (dd A B)) := ((ht_i h (t := t+σ) (by positivity) A B).c π).eq (fun x => by simp only [F]; ring) (by rw [add_assoc])
  have K := ker_i (s := s+t) (by positivity) (dd A B)
  --> K : HM μp (fun t_1 => π * ht (s + t + t_1) (dd A B)) (Ker (s + t) (dd A B))
  have I : Integrable (Function.uncurry F) (volume.prod μp) := by
    refine (integrable_prod_iff' (Measurable.aestronglyMeasurable (by simp only [F,ht,p32,dd]; fun_prop))).2 ⟨aep.mono fun σ p => (H σ p).i,K.i.congr (aep.mono fun σ p => ((H σ p).ff fun x => ?_).e.symm)⟩
    --> σ : ℝ;  p : 0 < σ;  x : Space  ⊢ ‖Function.uncurry F (x, σ)‖ = F x σ
    exact Real.norm_of_nonneg (mul_nonneg (mul_nonneg Real.pi_pos.le (ht_nn (by positivity) _)) (ht_nn h _))
  simp only [← integral_mul_const]
  --> ⊢ HI (fun x => ∫ (a : ℝ), π * ht (t + a) (dd x B) * ht s (dd x A) ∂μp) (Ker (s + t) (dd A B))
  exact ⟨I.integral_prod_left,(integral_integral_swap I).trans ((integral_congr_ae (aep.mono fun σ p => (H σ p).e)).trans K.e)⟩
lemma conv1 {s : ℝ} (h : 0 < s) (A B) : HI (fun x => 1/‖x-B‖*ht s (dd x A)) (Ker s (dd A B)) := by
  have H := conv h le_rfl A B
  --> H : HI (fun x => (∫ (σ : ℝ), π * ht (0 + σ) (dd x B) ∂μp) * ht s (dd x A)) (Ker (s + 0) (dd A B))
  simp only [zero_add,add_zero] at H
  --> H : HI (fun x => (∫ (σ : ℝ), π * ht σ (dd x B) ∂μp) * ht s (dd x A)) (Ker s (dd A B))
  have e : (fun x => (∫ σ, π*ht σ (dd x B) ∂μp)*ht s (dd x A)) =ᵐ[volume] fun x => 1/‖x-B‖*ht s (dd x A) := by
    filter_upwards [Measure.ae_ne volume B] with x hx; /-> x : Space;  hx : x ≠ B  ⊢ (∫ (σ : ℝ), π * ht σ (dd x B) ∂μp) * ht s (dd x A) = 1 / ‖x - B‖ * ht s (dd x A) -/ rw [dd_n x B,cou_i (by simpa [sub_eq_zero] using hx)]
  exact ⟨H.i.congr e,(integral_congr_ae e).symm.trans H.e⟩
lemma conv2 {s t : ℝ} (h : 0 < s) (k : 0 < t) (A B) : HI (fun x => Ker t (dd x B)*ht s (dd x A)) (Ker (s+t) (dd A B)) :=
  (conv h k.le A B).ff fun x => by rw [(ker_i k _).e]
lemma ker_psd {ι : Type} (S : Finset ι) (q s : ι → ℝ) (X : ι → Space) (h : ∀ i ∈ S, 0 < s i) : 0≤∑ i ∈ S, ∑ j ∈ S, q i*q j*Ker (s i+s j) (dd (X i) (X j)) := by
  rw [← (HM.sum S fun i hi => HM.sum S fun j hj => (ker_i (add_pos (h i hi) (h j hj)) (dd (X i) (X j))).c (q i*q j)).e]
  --> ⊢ 0 ≤ ∫ (x : ℝ), ∑ i ∈ S, ∑ i_1 ∈ S, q i * q i_1 * (π * ht (s i + s i_1 + x) (dd (X i) (X i_1))) ∂μp
  refine integral_nonneg_of_ae (aep.mono fun σ p => ?_)
  --> σ : ℝ;  p : 0 < σ
  --> ⊢ 0 σ ≤ (fun x => ∑ i ∈ S, ∑ i_1 ∈ S, q i * q i_1 * (π * ht (s i + s i_1 + x) (dd (X i) (X i_1)))) σ
  have := (HM.bi S q q fun i hi j hj => ht_i (add_pos (h i hi) (half_pos p)) (add_pos (h j hj) (half_pos p)) (X i) (X j)).nn fun _ => mul_self_nonneg _
  --> this : 0 ≤ ∑ i ∈ S, ∑ j ∈ S, q i * ht (s i + σ / 2 + (s j + σ / 2)) (dd (X i) (X j)) * q j
  refine (mul_nonneg Real.pi_pos.le this).trans_eq ?_
  --> ⊢ π * ∑ i ∈ S, ∑ j ∈ S, q i * ht (s i + σ / 2 + (s j + σ / 2)) (dd (X i) (X j)) * q j = …
  simp only [mul_sum]; congr! 2; /-> x✝¹ : ι;  a✝¹ : x✝¹ ∈ S;  x✝ : ι;  a✝ : x✝ ∈ S  ⊢ π * (q x✝¹ * ht (s x✝¹ + σ / 2 + (s x✝ + σ / 2)) (dd (X x✝¹) (X x✝)) * q x✝) = q x✝¹ * q x✝ * (π * ht (s x✝¹ + s x✝ + σ) (dd (X x✝¹) (X x✝))) -/ ring_nf
lemma half {N : ℕ} (f : Fin N → Fin N → ℝ) (h : ∀ i j, f i j = f j i) : ∑ i, ∑ j, f i j = 2*∑ i, ∑ j ∈ Iio i, f i j+∑ i, f i i := …  -- left out, as it's much like another proof
lemma onsager {N : ℕ} {ι : Type} (S : Finset ι) (q t : ι → ℝ) (Y : ι → Space) (h : ∀ i ∈ S, 0 < t i) (X : Fin N → Space) (s : Fin N → ℝ) (hs : ∀ i, 0 < s i) (ne : ∀ i j, i≠j → X i≠X j) :
    ∑ i, (∑ k ∈ S, q k*Ker (s i+t k) (dd (X i) (Y k))-1/√π/√(s i+s i)) - (∑ k ∈ S, ∑ l ∈ S, q k*q l*Ker (t k+t l) (dd (Y k) (Y l)))/2≤∑ i, ∑ j ∈ Iio i, 1/‖X i-X j‖ := by
  have H := ker_psd (univ.disjSum S) (Sum.elim (fun _ => -1) q) (Sum.elim s t) (Sum.elim X Y) (by rintro (i|i) hi; exact hs i; /-> i : ι;  hi : Sum.inr i ∈ univ.disjSum S  ⊢ 0 < Sum.elim s t (Sum.inr i) -/ exact h i (by simpa using hi))
  --> H : 0 ≤ ∑ i ∈ univ.disjSum S, ∑ j ∈ univ.disjSum S, Sum.elim (fun x => -1) q i * Sum.elim (fun x => -1) q j * Ker (Sum.elim s t i + Sum.elim s t j) (dd (Sum.elim X Y i) (Sum.elim X Y j))
  simp only [sum_disjSum,Sum.elim_inl,Sum.elim_inr,sum_add_distrib,mul_neg,neg_mul,one_mul,mul_one,neg_neg,sum_neg_distrib] at H
  --> H : 0 ≤ -(-∑ x, ∑ x_1, Ker (s x + s x_1) (dd (X x) (X x_1)) + ∑ x ∈ S, ∑ x_1, q x * Ker (t x + s x_1) (dd (Y x) (X x_1))) + (-∑ x, ∑ x_1 ∈ S, q x_1 * Ker (s x + t x_1) (dd (X x) (Y x_1)) + ∑ x ∈ S, ∑ x_1 ∈ S, q x * q x_1 * Ker (t x + t x_1) (dd (Y x) (Y x_1)))
  rw [half _ fun i j => by rw [add_comm,dd_c]] at H
  --> H : 0 ≤ -(-(2 * ∑ i, ∑ j < i, Ker (s i + s j) (dd (X i) (X j)) + ∑ i, Ker (s i + s i) (dd (X i) (X i))) + …) + …
  have a : ∑ k ∈ S, ∑ i, q k*Ker (t k+s i) (dd (Y k) (X i)) = ∑ i, ∑ k ∈ S, q k*Ker (s i+t k) (dd (X i) (Y k)) := by
    rw [sum_comm]; congr! 2; /-> x✝¹ : Fin N;  a✝¹ : x✝¹ ∈ univ;  x✝ : ι;  a✝ : x✝ ∈ S  ⊢ q x✝ * Ker (t x✝ + s x✝¹) (dd (Y x✝) (X x✝¹)) = q x✝ * Ker (s x✝¹ + t x✝) (dd (X x✝¹) (Y x✝)) -/ rw [add_comm,dd_c]
  have b : ∑ i, ∑ j ∈ Iio i, Ker (s i+s j) (dd (X i) (X j))≤∑ i, ∑ j ∈ Iio i, 1/‖X i-X j‖ :=
    sum_le_sum fun i _ => sum_le_sum fun j hj => by rw [dd_n]; /-> i : Fin N;  x✝ : i ∈ univ;  j : Fin N;  hj : j ∈ Iio i  ⊢ Ker (s i + s j) (‖X i - X j‖ ^ 2) ≤ 1 / ‖X i - X j‖ -/ exact ker_le _ (by simpa [sub_eq_zero] using ne i j (mem_Iio.1 hj).ne')
  have c : ∑ i, Ker (s i+s i) (dd (X i) (X i)) = 2*∑ i, 1/√π/√(s i+s i) := by simp [dd_n,ker_0,mul_sum]
  rw [sum_sub_distrib]; /-> ⊢ ∑ x, ∑ k ∈ S, q k * Ker (s x + t k) (dd (X x) (Y k)) - ∑ x, 1 / √π / √(s x + s x) - … ≤ ∑ i, ∑ j < i, 1 / ‖X i - X j‖ -/ linarith
lemma cover1 (r : ℕ → ℝ) (n : ℕ) (x : ℝ) (h : r 0≤ x) : r n≤ x ∨ ∃ i < n, r i≤ x ∧ x < r (i+1) := by
  induction n with
  | zero => exact .inl h
  | succ n ih =>
    rcases ih with h|⟨i,a,b⟩
    · exact (le_or_gt _ _).imp id fun k => ⟨n,by omega,h,k⟩
    · exact .inr ⟨i,by omega,b⟩
def RS (n : ℕ) (o : ℕ → ℕ) (c a : ℕ → ℝ) (A : ℕ) (r : ℝ) := ∑ k ∈ range n, if o k=A then c k*exp (-(a k*(r*r))) else 0
def Rn (A : ℕ) := pt (RR A)
lemma dd_m (x c) : dd x c = ‖x-c‖*‖x-c‖ := by rw [dd_n,pow_two]
lemma RS_s {n : ℕ} {o : ℕ → ℕ} (h : ∀ k < n, o k < 15) (c a x) : ∑ A ∈ range 15, RS n o c a A ‖x-Rn A‖ = GS n c a (fun k => Rn (o k)) x := by
  unfold RS; rw [sum_comm]; /-> ⊢ (∑ y ∈ range n, ∑ x_1 ∈ range 15, if o y = x_1 then c y * exp (-(a y * (‖x - Rn x_1‖ * ‖x - Rn x_1‖))) else 0) = GS n c a (fun k => Rn (o k)) x -/ exact sum_congr rfl fun k hk => by rw [sum_ite_eq,if_pos (mem_range.2 (h k (mem_range.1 hk))),gs,dd_m]
lemma RS_l {n : ℕ} {a : ℕ → ℝ} (p : ∀ k < n, 0 < a k) (o : ℕ → ℕ) (c : ℕ → ℝ) (A s) {l h r : ℝ} (z : 0≤ l) (x : l≤ r) (y : r≤ h) :
    (∑ k ∈ range n, if o k=A then glo (s*c k) (a k) l h else 0)≤ s*RS n o c a A r := by
  rw [RS,mul_sum]; refine sum_le_sum fun k hk => ?_
  --> k : ℕ;  hk : k ∈ range n
  --> ⊢ (if o k = A then glo (s * c k) (a k) l h else 0) ≤ s * if o k = A then c k * exp (-(a k * (r * r))) else 0
  have := p k (mem_range.1 hk); have := z.trans x; have := this.trans y
  --> this✝¹ : 0 < a k;  this✝ : 0 ≤ r;  this : 0 ≤ h
  unfold glo; split_ifs with _ e
  --> _ : o k = A;  e : 0 ≤ s * c k
  --> ⊢ s * c k * exp (-(a k * (h * h))) ≤ s * (c k * exp (-(a k * (r * r))))
  · rw [← mul_assoc s]; /-> ⊢ s * c k * exp (-(a k * (h * h))) ≤ s * c k * exp (-(a k * (r * r))) -/ gcongr
  --> _ : o k = A;  e : ¬0 ≤ s * c k
  --> ⊢ s * c k * exp (-(a k * (l * l))) ≤ s * (c k * exp (-(a k * (r * r))))
  · rw [← mul_assoc s]; /-> ⊢ s * c k * exp (-(a k * (l * l))) ≤ s * c k * exp (-(a k * (r * r))) -/ exact mul_le_mul_of_nonpos_left (by gcongr) (not_le.1 e).le
  --> _ : ¬o k = A  ⊢ 0 ≤ s * 0
  · simp
lemma RS_f {n : ℕ} {a : ℕ → ℝ} (p : ∀ k < n, 0 < a k) (o : ℕ → ℕ) (c : ℕ → ℝ) (A) {l r : ℝ} (z : 0≤ l) (x : l≤ r) :
    |RS n o c a A r|≤∑ k ∈ range n, if o k=A then |c k| *exp (-(a k*(l*l))) else 0 := by
  refine (abs_sum_le_sum_abs _ _).trans (sum_le_sum fun k hk => ?_)
  --> k : ℕ;  hk : k ∈ range n
  --> ⊢ |if o k = A then c k * exp (-(a k * (r * r))) else 0| ≤ if o k = A then |c k| * exp (-(a k * (l * l))) else 0
  have := p k (mem_range.1 hk); have := z.trans x
  --> this✝ : 0 < a k;  this : 0 ≤ r
  split_ifs; (rw [abs_mul,Real.abs_exp]; gcongr); /-> h✝ : ¬o k = A  ⊢ |0| ≤ 0 -/ simp
lemma dot_le {a b h : ℝ} (k : |b|≤ h) : -(|a| *h)≤ a*b ∧ a*b≤|a| *h := abs_le.1 (by rw [abs_mul]; gcongr)
lemma rem_le (c : ℝ) {a h l t q : ℝ} (ha : 0≤ a) (k : |t|≤ h*l) (q0 : 0≤ q) (q1 : q≤ 3*h*h) : rem c a h l-2*a*c*t≤ c*exp (-(2*a*t)-a*q) := by
  unfold rem; split_ifs with e
  --> e : 0 ≤ c  ⊢ c * (1 - 3 * a * h * h) - 2 * a * c * t ≤ c * exp (-(2 * a * t) - a * q)
  · linear_combination c*Real.add_one_le_exp (-(2*a*t)-a*q)+c*a*q1
  --> e : ¬0 ≤ c
  --> ⊢ c * (exp (2 * a * h * l) - 2 * a * h * l) - 2 * a * c * t ≤ c * exp (-(2 * a * t) - a * q)
  have L (x y : ℝ) (k : |x|≤ y) : exp x-x≤ exp y-y := by
    have M (x : ℝ) (p : 0≤ x) (k : x≤ y) : exp x-x≤ exp y-y := by
      have := mul_le_mul_of_nonneg_right (Real.add_one_le_exp (y-x)) (Real.exp_pos x).le
      --> this : (y - x + 1) * exp x ≤ exp (y - x) * exp x
      rw [← Real.exp_add,sub_add_cancel] at this; /-> this : (y - x + 1) * exp x ≤ exp y -/ nlinarith [Real.one_le_exp p]
    rcases le_total 0 x with p|p
    --> p : 0 ≤ x
    · exact M x p (abs_le.1 k).2
    --> p : x ≤ 0
    · have := Real.sinh_le_self_iff.2 p; rw [Real.sinh_eq] at this
      --> this : (exp x - exp (-x)) / 2 ≤ x
      linarith [M (-x) (by linarith) (by linarith [(abs_le.1 k).1])]
  have A := L (-(2*a*t)) (2*a*h*l) (by rw [abs_neg,abs_mul,abs_of_nonneg (by positivity)]; /-> ⊢ 2 * a * |t| ≤ 2 * a * h * l -/ linear_combination 2*a*k)
  --> A : exp (-(2 * a * t)) - -(2 * a * t) ≤ exp (2 * a * h * l) - 2 * a * h * l
  have B : exp (-(2*a*t)-a*q)≤ exp (-(2*a*t)) := Real.exp_le_exp.2 (by nlinarith)
  have := not_le.1 e
  --> this : c < 0
  nlinarith
def BoxOK (n : ℕ) (g : ℕ → ℕ → ℝ) (c x y z h : ℝ) :=
  let w (k) := exp (-(g k 3*dd !₂[x,y,z] (pt (g k))))
  let gd (t d) := |∑ k ∈ range n, w k*g k 4*g k 3*(t-g k d)|
  c+∑ k ∈ range n, w k*rem (g k 4) (g k 3) h (|x-g k 0|+|y-g k 1|+|z-g k 2|)-2*h*(gd x 0+gd y 1+gd z 2)
lemma leaf (n : ℕ) (g : ℕ → ℕ → ℝ) (t : ℕ → ℝ) (c : ℝ) (x : Space) (G : ∀ k < n, 0 ≤ g k 3) (e : ∀ d : Fin 3, |x d-t d| ≤ t 3) (b : 0 ≤ BoxOK n g c (t 0) (t 1) (t 2) (t 3)) :
    0 ≤ c+GS n (g · 4) (g · 3) (fun k => pt (g k)) x := by
  have e0 : |x 0-t 0|≤ t 3 := e 0
  have e1 : |x 1-t 1|≤ t 3 := e 1
  have e2 : |x 2-t 2|≤ t 3 := e 2
  let w (k) := exp (-(g k 3*dd !₂[t 0,t 1,t 2] (pt (g k))))
  let s (d) := ∑ k ∈ range n, w k*g k 4*g k 3*(t d-g k d)
  have : ∑ k ∈ range n, w k*rem (g k 4) (g k 3) (t 3) (|t 0-g k 0|+|t 1-g k 1|+|t 2-g k 2|)-(s 0*(x 0-t 0)+s 1*(x 1-t 1)+s 2*(x 2-t 2))*2≤ GS n (g · 4) (g · 3) (fun k => pt (g k)) x := by
    simp only [s,sum_mul,← sum_add_distrib,← sum_sub_distrib]
    --> ⊢ ∑ x_1 ∈ range n, (w x_1 * rem (g x_1 4) (g x_1 3) (t 3) (|t 0 - g x_1 0| + |t 1 - g x_1 1| + |t 2 - g x_1 2|) - (w x_1 * g x_1 4 * g x_1 3 * (t 0 - g x_1 0) * (x.ofLp 0 - t 0) + w x_1 * g x_1 4 * g x_1 3 * (t 1 - g x_1 1) * (x.ofLp 1 - t 1) + w x_1 * g x_1 4 * g x_1 3 * (t 2 - g x_1 2) * (x.ofLp 2 - t 2)) * 2) ≤ …
    refine sum_le_sum fun k hk => ?_
    --> k : ℕ;  hk : k ∈ range n
    --> ⊢ w k * rem (g k 4) (g k 3) (t 3) (|t 0 - g k 0| + |t 1 - g k 1| + |t 2 - g k 2|) - (w k * g k 4 * g k 3 * (t 0 - g k 0) * (x.ofLp 0 - t 0) + w k * g k 4 * g k 3 * (t 1 - g k 1) * (x.ofLp 1 - t 1) + w k * g k 4 * g k 3 * (t 2 - g k 2) * (x.ofLp 2 - t 2)) * 2 ≤ (fun x => g x 4) k * gs ((fun x => g x 3) k) ((fun k => pt (g k)) k) x
    have a0 := dot_le (a := t 0-g k 0) e0; have a1 := dot_le (a := t 1-g k 1) e1; have a2 := dot_le (a := t 2-g k 2) e2
    --> a0 : -(|t 0 - g k 0| * t 3) ≤ (t 0 - g k 0) * (x.ofLp 0 - t 0) ∧ (t 0 - g k 0) * (x.ofLp 0 - t 0) ≤ |t 0 - g k 0| * t 3
    --> a1 : -(|t 1 - g k 1| * t 3) ≤ (t 1 - g k 1) * (x.ofLp 1 - t 1) ∧ (t 1 - g k 1) * (x.ofLp 1 - t 1) ≤ |t 1 - g k 1| * t 3
    --> a2 : -(|t 2 - g k 2| * t 3) ≤ (t 2 - g k 2) * (x.ofLp 2 - t 2) ∧ (t 2 - g k 2) * (x.ofLp 2 - t 2) ≤ |t 2 - g k 2| * t 3
    have R := rem_le (g k 4) (G k (mem_range.1 hk)) (h := t 3) (l := |t 0-g k 0|+|t 1-g k 1|+|t 2-g k 2|) (t := (t 0-g k 0)*(x 0-t 0)+(t 1-g k 1)*(x 1-t 1)+(t 2-g k 2)*(x 2-t 2)) (q := (x 0-t 0)^2+(x 1-t 1)^2+(x 2-t 2)^2)
      (abs_le.2 ⟨by linarith,by linarith⟩) (by positivity) (by linarith [sq_le_sq' (abs_le.1 e0).1 (abs_le.1 e0).2,sq_le_sq' (abs_le.1 e1).1 (abs_le.1 e1).2,sq_le_sq' (abs_le.1 e2).1 (abs_le.1 e2).2])
    --> R : rem (g k 4) (g k 3) (t 3) (|t 0 - g k 0| + |t 1 - g k 1| + |t 2 - g k 2|) - 2 * g k 3 * g k 4 * ((t 0 - g k 0) * (x.ofLp 0 - t 0) + (t 1 - g k 1) * (x.ofLp 1 - t 1) + (t 2 - g k 2) * (x.ofLp 2 - t 2)) ≤ g k 4 * exp (-(2 * g k 3 * ((t 0 - g k 0) * (x.ofLp 0 - t 0) + (t 1 - g k 1) * (x.ofLp 1 - t 1) + (t 2 - g k 2) * (x.ofLp 2 - t 2))) - g k 3 * ((x.ofLp 0 - t 0) ^ 2 + (x.ofLp 1 - t 1) ^ 2 + (x.ofLp 2 - t 2) ^ 2))
    refine (le_of_eq (by ring)).trans ((mul_le_mul_of_nonneg_left R (show 0≤ w k from (Real.exp_pos _).le)).trans_eq ?_)
    --> ⊢ w k * (g k 4 * exp (-(2 * g k 3 * ((t 0 - g k 0) * (x.ofLp 0 - t 0) + (t 1 - g k 1) * (x.ofLp 1 - t 1) + (t 2 - g k 2) * (x.ofLp 2 - t 2))) - g k 3 * ((x.ofLp 0 - t 0) ^ 2 + (x.ofLp 1 - t 1) ^ 2 + (x.ofLp 2 - t 2) ^ 2))) = …
    rw [mul_left_comm,← Real.exp_add,gs]; congr 2; simp [dd,pt]; /-> ⊢ -(g k 3 * ((t 0 - g k 0) * (t 0 - g k 0) + (t 1 - g k 1) * (t 1 - g k 1) + (t 2 - g k 2) * (t 2 - g k 2))) + … = -(g k 3 * ((x.ofLp 0 - g k 0) * (x.ofLp 0 - g k 0) + (x.ofLp 1 - g k 1) * (x.ofLp 1 - g k 1) + (x.ofLp 2 - g k 2) * (x.ofLp 2 - g k 2))) -/ ring
  change 0≤ c+∑ k ∈ range n, w k*_-2*t 3*(|s 0|+|s 1|+|s 2|) at b
  --> b : 0 ≤ c + ∑ k ∈ range n, w k * rem (g k 4) (g k 3) (t 3) (|t 0 - g k 0| + |t 1 - g k 1| + |t 2 - g k 2|) - 2 * t 3 * (|s 0| + |s 1| + |s 2|)
  linarith [(dot_le (a := s 0) e0).2,(dot_le (a := s 1) e1).2,(dot_le (a := s 2) e2).2]
def Drop (n l : ℕ) (I : ℕ → ℕ) (g : ℕ → ℕ → ℝ) (R : ℕ → ℝ) : ℝ :=
  let q (k d) := sqr (max (|R d-g k d|-R 3) 0)
  ∑ k ∈ range n, min ((1-((∑ j ∈ range l, if I j=k then 1 else 0 : ℕ):ℝ))*g k 4) 0*exp (-(g k 3*(q k 0+q k 1+q k 2)))
lemma dropl (n l : ℕ) (I : ℕ → ℕ) (g : ℕ → ℕ → ℝ) (R : ℕ → ℝ) (x : Space) (G : ∀ k < n, 0 ≤ g k 3) (e : ∀ d : Fin 3, |x d-R d| ≤ R 3) (h : ∀ j < l, I j < n) :
    Drop n l I g R+GS l (fun j => g (I j) 4) (fun j => g (I j) 3) (fun j => pt (g (I j))) x ≤ GS n (g · 4) (g · 3) (fun k => pt (g k)) x := by
  have : GS l (fun j => g (I j) 4) (fun j => g (I j) 3) (fun j => pt (g (I j))) x=∑ k ∈ range n, ((∑ j ∈ range l, if I j=k then 1 else 0 : ℕ):ℝ)*(g k 4*gs (g k 3) (pt (g k)) x) := by
    simp only [Nat.cast_sum,sum_mul]; rw [sum_comm]; /-> ⊢ … = ∑ y ∈ range l, ∑ x_1 ∈ range n, ↑(if I y = x_1 then 1 else 0) * (g x_1 4 * gs (g x_1 3) (pt (g x_1)) x) -/ exact sum_congr rfl fun j hj => by simp [h j (mem_range.1 hj)]
  rw [this,← le_sub_iff_add_le,GS,← sum_sub_distrib]; refine sum_le_sum fun k hk => ?_
  --> k : ℕ;  hk : k ∈ range n
  --> ⊢ min ((1 - ↑(∑ j ∈ range l, if I j = k then 1 else 0)) * g k 4) 0 * exp (-(g k 3 * ((fun k d => sqr (max (|R d - g k d| - R 3) 0)) k 0 + (fun k d => sqr (max (|R d - g k d| - R 3) 0)) k 1 + (fun k d => sqr (max (|R d - g k d| - R 3) 0)) k 2))) ≤ g k 4 * gs (g k 3) (pt (g k)) x - ↑(∑ j ∈ range l, if I j = k then 1 else 0) * (g k 4 * gs (g k 3) (pt (g k)) x)
  rw [← one_sub_mul,← mul_assoc]
  --> ⊢ … ≤ (1 - …) * g k 4 * gs (g k 3) (pt (g k)) x
  have q (d : Fin 3) : sqr (max (|R d-g k d|-R 3) 0) ≤ (x d-g k d)*(x d-g k d) := by
    rw [← abs_mul_abs_self (x d-_)]; /-> ⊢ sqr (max (|R ↑d - g k ↑d| - R 3) 0) ≤ |x.ofLp d - g k ↑d| * |x.ofLp d - g k ↑d| -/ exact mul_self_le_mul_self (le_max_right _ _) (max_le (by linarith [e d,abs_sub_le (R d) (x d) (g k d),abs_sub_comm (R d) (x d)]) (abs_nonneg _))
  refine le_trans (mul_le_mul_of_nonpos_left ?_ (min_le_right _ _)) (mul_le_mul_of_nonneg_right (min_le_left _ _) (gs_pos ..).le)
  --> ⊢ gs (g k 3) (pt (g k)) x ≤ …
  exact Real.exp_le_exp.2 (neg_le_neg (mul_le_mul_of_nonneg_left (add_le_add (add_le_add (q 0) (q 1)) (q 2)) (G k (mem_range.1 hk))))
lemma boxes (n m : ℕ) (g t : ℕ → ℕ → ℝ) (K : ℕ → ℕ) (c r : ℝ) (R : ℕ → ℕ → ℝ) (I : ℕ → ℕ → ℕ) (l J : ℕ → ℕ)
    (H : 0 < m ∧ (∀ d < 3, t 0 d=0) ∧ (∀ k < n, 0≤ g k 3 ∧ ∀ d < 3, |g k d|+r≤ t 0 3) ∧ 0≤ r ∧ 0≤ c-∑ k ∈ range n, |g k 4| *exp (-(g k 3*(r*r))) ∧
    ∀ i < m, (K i=0 ∧ (∀ d < 3, |t i d-R (J i) d|+t i 3 ≤ R (J i) 3) ∧ (∀ j < l (J i), I (J i) j < n) ∧ 0≤ BoxOK (l (J i)) (fun j => g (I (J i) j)) (c+Drop n (l (J i)) (I (J i)) g (R (J i))) (t i 0) (t i 1) (t i 2) (t i 3)) ∨ (i < K i ∧ K i+8≤ m ∧ ∀ j < 8, t (K i+j) 3=t i 3/2 ∧ ∀ d < 3, t (K i+j) d=t i d+(((j/2^d%2:ℕ):ℝ)-1/2)*t i 3)) (x) :
    0≤ c+GS n (g · 4) (g · 3) (fun k => pt (g k)) x := by
  obtain ⟨m0,t0,G,r0,far,T⟩ := H
  --> m0 : 0 < m;  t0 : ∀ d < 3, t 0 d = 0;  G : ∀ k < n, 0 ≤ g k 3 ∧ ∀ d < 3, |g k d| + r ≤ t 0 3
  --> r0 : 0 ≤ r;  far : 0 ≤ c - ∑ k ∈ range n, |g k 4| * exp (-(g k 3 * (r * r)))
  --> T : ∀ i < m, K i = 0 ∧ (∀ d < 3, |t i d - R (J i) d| + t i 3 ≤ R (J i) 3) ∧ (∀ j < l (J i), I (J i) j < n) ∧ 0 ≤ BoxOK (l (J i)) (fun j => g (I (J i) j)) (c + Drop n (l (J i)) (I (J i)) g (R (J i))) (t i 0) (t i 1) (t i 2) (t i 3) ∨ i < K i ∧ K i + 8 ≤ m ∧ ∀ j < 8, t (K i + j) 3 = t i 3 / 2 ∧ ∀ d < 3, t (K i + j) d = t i d + (↑(j / 2 ^ d % 2) - 1 / 2) * t i 3
  by_cases e : ∀ d : Fin 3, |x d-t 0 d|≤ t 0 3
  --> e : ∀ (d : Fin 3), |x.ofLp d - t 0 ↑d| ≤ t 0 3
  · suffices ∀ f i, i < m → m≤ i+f → (∀ d : Fin 3, |x d-t i d|≤ t i 3) → 0≤ c+GS n (g · 4) (g · 3) (fun k => pt (g k)) x from this m 0 m0 (by omega) e
    intro f; induction f with
    --> ⊢ ∀ i < m, m ≤ i + 0 → …
    | zero => intros; /-> a✝² : i✝ < m;  a✝¹ : m ≤ i✝ + 0;  a✝ : ∀ (d : Fin 3), |x.ofLp d - t i✝ ↑d| ≤ t i✝ 3 -/ omega
    | succ f ih =>
    --> f : ℕ
    --> ih : ∀ i < m, m ≤ i + f → (∀ (d : Fin 3), |x.ofLp d - t i ↑d| ≤ t i 3) → 0 ≤ c + GS n (fun x => g x 4) (fun x => g x 3) (fun k => pt (g k)) x
    --> ⊢ ∀ i < m, m ≤ i + (f + 1) → …
    intro i hi hf e
    --> i : ℕ;  hi : i < m;  hf : m ≤ i + (f + 1);  e : ∀ (d : Fin 3), |x.ofLp d - t i ↑d| ≤ t i 3
    rcases T i hi with ⟨_,p,q,b⟩|⟨a,b,k⟩
    --> left✝ : K i = 0;  p : ∀ d < 3, |t i d - R (J i) d| + t i 3 ≤ R (J i) 3
    --> q : ∀ j < l (J i), I (J i) j < n
    --> b : 0 ≤ BoxOK (l (J i)) (fun j => g (I (J i) j)) (c + Drop n (l (J i)) (I (J i)) g (R (J i))) (t i 0) (t i 1) (t i 2) (t i 3)
    · linarith [leaf _ _ (t i) _ x (fun j h => (G _ (q j h)).1) e b,dropl n _ _ g (R (J i)) x (fun k h => (G k h).1) (fun d => by linarith [p d d.2,e d,abs_sub_le (x d) (t i d) (R (J i) d)]) q]
    --> a : i < K i;  b : K i + 8 ≤ m
    --> k : ∀ j < 8, t (K i + j) 3 = t i 3 / 2 ∧ ∀ d < 3, t (K i + j) d = t i d + (↑(j / 2 ^ d % 2) - 1 / 2) * t i 3
    · have (d : Fin 3) : ∃ b : ℕ, b < 2 ∧ |x d-(t i d+((b:ℝ)-1/2)*t i 3)|≤ t i 3/2 := by
        have := abs_le.1 (e d)
        --> this : -t i 3 ≤ x.ofLp d - t i ↑d ∧ x.ofLp d - t i ↑d ≤ t i 3
        rcases le_total (x d) (t i d) with h|h
        --> h : x.ofLp d ≤ t i ↑d
        · use 0,(by omega); rw [abs_le]; push_cast; /-> ⊢ -(t i 3 / 2) ≤ x.ofLp d - (t i ↑d + (0 - 1 / 2) * t i 3) ∧ x.ofLp d - (t i ↑d + (0 - 1 / 2) * t i 3) ≤ t i 3 / 2 -/ constructor <;> linarith
        --> h : t i ↑d ≤ x.ofLp d
        · use 1,(by omega); rw [abs_le]; push_cast; /-> ⊢ -(t i 3 / 2) ≤ x.ofLp d - (t i ↑d + (1 - 1 / 2) * t i 3) ∧ x.ofLp d - (t i ↑d + (1 - 1 / 2) * t i 3) ≤ t i 3 / 2 -/ constructor <;> linarith
      choose B p q using this
      --> B : Fin 3 → ℕ;  p : ∀ (d : Fin 3), B d < 2
      --> q : ∀ (d : Fin 3), |x.ofLp d - (t i ↑d + (↑(B d) - 1 / 2) * t i 3)| ≤ t i 3 / 2
      have := p 0; have := p 1; have := p 2
      --> this✝¹ : B 0 < 2;  this✝ : B 1 < 2;  this : B 2 < 2
      obtain ⟨k,l⟩ := k (B 0+2*B 1+4*B 2) (by omega)
      --> T : ∀ i < m, K i = 0 ∧ … ∧ (∀ j < l✝ (J i), I (J i) j < n) ∧ 0 ≤ BoxOK (l✝ (J i)) (fun j => g (I (J i) j)) (c + Drop n (l✝ (J i)) (I (J i)) g (R (J i))) (t i 0) (t i 1) (t i 2) (t i 3) ∨ …
      --> k : t (K i + (B 0 + 2 * B 1 + 4 * B 2)) 3 = t i 3 / 2
      --> l : ∀ d < 3, t (K i + (B 0 + 2 * B 1 + 4 * B 2)) d = t i d + (↑((B 0 + 2 * B 1 + 4 * B 2) / 2 ^ d % 2) - 1 / 2) * t i 3
      refine ih (K i+(B 0+2*B 1+4*B 2)) (by omega) (by omega) fun d => ?_
      --> d : Fin 3
      --> ⊢ |x.ofLp d - t (K i + (B 0 + 2 * B 1 + 4 * B 2)) ↑d| ≤ t (K i + (B 0 + 2 * B 1 + 4 * B 2)) 3
      rw [k,l d d.2,show (B 0+2*B 1+4*B 2)/2^d.val%2=B d by fin_cases d <;> simp <;> omega]; /-> ⊢ |x.ofLp d - (t i ↑d + (↑(B d) - 1 / 2) * t i 3)| ≤ t i 3 / 2 -/ exact q d
  --> e : ¬∀ (d : Fin 3), |x.ofLp d - t 0 ↑d| ≤ t 0 3
  · push Not at e; obtain ⟨d,e⟩ := e
    --> d : Fin 3;  e : t 0 3 < |x.ofLp d - t 0 ↑d|
    rw [t0 d d.2,sub_zero] at e
    --> e : t 0 3 < |x.ofLp d|
    refine far.trans ?_
    --> ⊢ c - ∑ k ∈ range n, |g k 4| * exp (-(g k 3 * (r * r))) ≤ …
    rw [sub_eq_add_neg,← sum_neg_distrib,GS]; gcongr with k hk
    --> k : ℕ;  hk : k ∈ range n  ⊢ -(|g k 4| * exp (-(g k 3 * (r * r)))) ≤ g k 4 * gs (g k 3) (pt (g k)) x
    obtain ⟨a,b⟩ := G k (mem_range.1 hk)
    --> a : 0 ≤ g k 3;  b : ∀ d < 3, |g k d| + r ≤ t 0 3
    refine (dot_le ?_).1
    --> ⊢ |gs (g k 3) (pt (g k)) x| ≤ exp (-(g k 3 * (r * r)))
    have p := dd_k x (pt (g k)) d
    --> p : (x.ofLp d - (pt (g k)).ofLp d) ^ 2 ≤ dd x (pt (g k))
    rw [show pt (g k) d=g k d by fin_cases d <;> rfl,← sq_abs] at p
    --> p : |x.ofLp d - g k ↑d| ^ 2 ≤ dd x (pt (g k))
    have : r≤|x d-g k d| := by linarith [b d d.2,abs_sub_abs_le_abs_sub (x d) (g k d)]
    rw [gs,Real.abs_exp]; gcongr exp (-(_*?_)); /-> ⊢ r * r ≤ dd x (pt (g k)) -/ nlinarith
abbrev Cf (n : ℕ) := Fin n → Space
section
variable {n : ℕ}
def ins (i : Fin (n+1)) (x : Space) (y : Cf n) : Cf (n+1) := Fin.insertNth i x y
@[simp] lemma ins_s (i : Fin (n+1)) (x y) : ins i x y i = x := by simp [ins]
@[simp] lemma ins_a (i : Fin (n+1)) (x y j) : ins i x y (i.succAbove j) = y j := by simp [ins]
@[simp] lemma ins_u (i : Fin (n+1)) (x y z) : Function.update (ins i x y) i z = ins i z y := by simp [ins]
lemma ins_c (i : Fin (n+1)) : Continuous fun p : Space × Cf n => ins i p.1 p.2 := Continuous.finInsertNth (A := fun _ => Space) i continuous_fst continuous_snd
lemma ins_m (i : Fin (n+1)) : MeasurePreserving (MeasurableEquiv.piFinSuccAbove (fun _ => Space) i).symm (volume.prod volume) volume := (volume_preserving_piFinSuccAbove (fun _ => Space) i).symm
lemma ins_I (i : Fin (n+1)) (F : Cf (n+1) → ℝ) : Integrable F ↔ Integrable (fun p : Space × Cf n => F (ins i p.1 p.2)) (volume.prod volume) :=
  ((ins_m i).integrable_comp_emb (MeasurableEquiv.measurableEmbedding _)).symm
lemma slice (i : Fin (n+1)) {F : Cf (n+1) → ℝ} (h : Integrable F) : HI (fun y => ∫ x, F (ins i x y)) (∫ X, F X) :=
  ⟨((ins_I i F).1 h).integral_prod_right,(integral_prod_symm _ ((ins_I i F).1 h)).symm.trans ((ins_m i).integral_comp' F)⟩
lemma sing_p (i j : Fin (n+1)) (e : j≠i) {f : Fin (n+1) → Space → ℝ} (h : ∀ k, Dec (f k)) : Integrable fun X : Cf (n+1) => 1/‖X i-X j‖*∏ k, f k (X k) := by
  obtain ⟨j,rfl⟩ := Fin.exists_succAbove_eq e
  --> j : Fin n;  e : i.succAbove j ≠ i
  --> ⊢ Integrable (fun X => 1 / ‖X i - X (i.succAbove j)‖ * ∏ k, f k (X k)) volume
  obtain ⟨C,k⟩ := sing (h i) (p := 1) (by norm_num)
  --> C : ℝ
  --> k : ∀ (c : Space), Integrable (fun x => 1 / ‖x - c‖ ^ 1 * f i x) volume ∧ ∫ (x : Space), ‖1 / ‖x - c‖ ^ 1 * f i x‖ ≤ C
  have c (k) := (h k).b.1
  --> c : ∀ (k : Fin (n + 1)), Continuous (f k)
  rw [ins_I i]; simp only [Fin.prod_univ_succAbove _ i,ins_s,ins_a,← mul_assoc]; simp only [pow_one] at k
  --> k : ∀ (c : Space), Integrable (fun x => 1 / ‖x - c‖ * f i x) volume ∧ ∫ (x : Space), ‖1 / ‖x - c‖ * f i x‖ ≤ C
  --> ⊢ Integrable (fun p => 1 / ‖p.1 - p.2 j‖ * f i p.1 * ∏ x, f (i.succAbove x) (p.2 x)) (volume.prod volume)
  have m : AEStronglyMeasurable (fun p : Space × Cf n => 1/‖p.1-p.2 j‖*f i p.1*∏ k, f (i.succAbove k) (p.2 k)) (volume.prod volume) := Measurable.aestronglyMeasurable (by fun_prop)
  refine (integrable_prod_iff' m).2 ⟨ae_of_all _ fun y => by dsimp only; exact (k _).1.mul_const _,?_⟩
  --> ⊢ Integrable (fun y => ∫ (x : Space), ‖1 / ‖(x, y).1 - (x, y).2 j‖ * f i (x, y).1 * ∏ k, f (i.succAbove k) ((x, y).2 k)‖) volume
  refine ((hprod fun k => (h (i.succAbove k)).h).i.norm.const_mul C).mono' m.norm.prod_swap.integral_prod_right' (ae_of_all _ fun y => ?_)
  --> y : Fin n → Space  ⊢ ‖…‖ ≤ C * ‖∏ i_1, f (i.succAbove i_1) (y i_1)‖
  rw [Real.norm_of_nonneg (by positivity)]; simp only [norm_mul (_*_),integral_mul_const]; gcongr; /-> ⊢ ∫ (a : Space), ‖1 / ‖a - y j‖ * f i a‖ ≤ C -/ exact (k _).2
lemma one_p (i : Fin n) {f : Fin n → Space → ℝ} {s : Fin n → ℝ} (h : ∀ k, HI (f k) (s k)) {g : Space → ℝ} {a} (G : HI g a) :
    HI (fun X : Cf n => g (X i)*∏ k ∈ univ.erase i, f k (X k)) (a*∏ k ∈ univ.erase i, s k) := by
  refine (hprod (f := fun k => if k=i then g else f k) (a := fun k => if k=i then a else s k) fun k => by split_ifs; exact G; exact h k).eq (fun X => ?_) ?_ <;>
  · rw [← mul_prod_erase univ _ (mem_univ i),if_pos rfl]; congr! 2 with k hk; rw [if_neg (ne_of_mem_erase hk)]
lemma one_w (i : Fin n) {f : Fin n → Space → ℝ} {s : Fin n → ℝ} (h : ∀ k, HI (f k) (s k)) {g : Space → ℝ} {a} (G : HI (fun x => g x*f i x) a) :
    HI (fun X : Cf n => g (X i)*∏ k, f k (X k)) (a*∏ k ∈ univ.erase i, s k) :=
  (one_p i h G).ff fun X => by rw [← mul_prod_erase univ _ (mem_univ i),mul_assoc]
lemma two_p (i j : Fin (n+1)) (e : j≠i) {f : Fin (n+1) → Space → ℝ} {s : Fin (n+1) → ℝ} (d : ∀ k, Dec (f k)) (h : ∀ k, HI (f k) (s k)) {a}
    (G : HI (fun y => (∫ x, 1/‖x-y‖*f i x)*f j y) a) : HI (fun X : Cf (n+1) => 1/‖X i-X j‖*∏ k, f k (X k)) (a*∏ k ∈ (univ.erase i).erase j, s k) := by
  have I := sing_p i j e d
  --> I : Integrable (fun X => 1 / ‖X i - X j‖ * ∏ k, f k (X k)) volume
  refine ⟨I,?_⟩
  --> ⊢ ∫ (x : Cf (n + 1)), 1 / ‖x i - x j‖ * ∏ k, f k (x k) = a * ∏ k ∈ (univ.erase i).erase j, s k
  obtain ⟨j,rfl⟩ := Fin.exists_succAbove_eq e
  --> j : Fin n;  e : i.succAbove j ≠ i
  --> G : HI (fun y => (∫ (x : Space), 1 / ‖x - y‖ * f i x) * f (i.succAbove j) y) a
  --> I : Integrable (fun X => 1 / ‖X i - X (i.succAbove j)‖ * ∏ k, f k (X k)) volume
  --> ⊢ ∫ (x : Cf (n + 1)), 1 / ‖x i - x (i.succAbove j)‖ * ∏ k, f k (x k) = a * ∏ k ∈ (univ.erase i).erase (i.succAbove j), s k
  rw [← (slice i I).e]; simp only [Fin.prod_univ_succAbove _ i,ins_s,ins_a,← mul_assoc,integral_mul_const]
  --> ⊢ ∫ (x : Cf n), (∫ (a : Space), 1 / ‖a - x j‖ * f i a) * ∏ x_1, f (i.succAbove x_1) (x x_1) = …
  rw [(one_w j (fun k => h (i.succAbove k)) G).e,← prod_image (f := s) (g := i.succAbove) Fin.succAbove_right_injective.injOn,image_erase Fin.succAbove_right_injective,Fin.image_succAbove_univ,compl_singleton]
lemma dom {F w : Cf n → ℝ} (c : Continuous F) (s : HasCompactSupport F) (I : Integrable fun X => w X*∏ k, gs 1 0 (X k)) : Integrable fun X => w X*F X := by
  have p (X : Cf n) : ∏ k, gs 1 0 (X k) ≠ 0 := (prod_pos fun _ _ => gs_pos ..).ne'
  have b : Bd fun X => F X*(∏ k, gs 1 0 (X k))⁻¹ := .cs (c.mul (Continuous.inv₀ (by fun_prop) p)) s.mul_right
  exact ((hm (b.im I)).ff fun X => by have := p X; field_simp).i
lemma ae_dist : ∀ᵐ X : Cf (n+1), ∀ i j, i≠j → X i≠X j := …  -- left out, as it's proved elsewhere
lemma Dec.cs {F : Cf n → ℝ} (c : Continuous F) (s : HasCompactSupport F) : Dec F := ⟨.cs c s,c.integrable_of_hasCompactSupport s⟩
lemma bessel {ι : Type} (S : Finset ι) {ψ : Cf n → ℝ} {Φ : ι → Cf n → ℝ} {a : ι → ℝ} {G : ℝ} (p : 0<G) (h : HI (fun X => ψ X^2) 1)
    (A : ∀ i, HI (fun X => Φ i X*ψ X) (a i)) (B : ∀ i, HI (fun X => Φ i X*Φ i X) (G*a i)) (C : ∀ i ∈ S, ∀ j ∈ S, i≠j → HI (fun X => Φ i X*Φ j X) 0) : ∑ i ∈ S, a i ≤ G := by
  classical
  have Q := HM.sum S fun i hi => HM.sum S fun j hj => show HI (fun X => Φ i X*Φ j X) (if i=j then G*a i else 0) by
    split_ifs with e; exact e ▸ B i; /-> e : ¬i = j  ⊢ HI (fun X => Φ i X * Φ j X) 0 -/ exact C i hi j hj e
  --> Q : HM volume (fun x => ∑ i ∈ S, ∑ i_1 ∈ S, Φ i x * Φ i_1 x) (∑ i ∈ S, ∑ i_1 ∈ S, if i = i_1 then G * a i else 0)
  have := ((HM.sum S fun i _ => A i).c (2*G)).le (Q.add (h.c (G^2))) fun X => by
    --> X : Cf n  ⊢ 2 * G * ∑ i ∈ S, Φ i X * ψ X ≤ ∑ i ∈ S, ∑ i_1 ∈ S, Φ i X * Φ i_1 X + G ^ 2 * ψ X ^ 2
    rw [← sum_mul_sum,← sum_mul]; /-> ⊢ 2 * G * ((∑ i ∈ S, Φ i X) * ψ X) ≤ (∑ i ∈ S, Φ i X) * ∑ j ∈ S, Φ j X + G ^ 2 * ψ X ^ 2 -/ nlinarith [sq_nonneg (∑ i ∈ S, Φ i X-G*ψ X)]
  --> this : 2 * G * ∑ i ∈ S, a i ≤ (∑ i ∈ S, ∑ i_1 ∈ S, if i = i_1 then G * a i else 0) + G ^ 2 * 1
  simp [← mul_sum] at this; /-> this : 2 * G * ∑ i ∈ S, a i ≤ G * ∑ i ∈ S, a i + G ^ 2 -/ nlinarith
lemma pauli {ψ : Cf (n+1) → ℝ} (d : Dec ψ) (N : ∫ X, ψ X^2 = 1) {up} (P : Pauli up ψ) {g} (h : Dec g) :
    ∃ a, HI (fun y => ∑ i, (∫ x, ψ (ins i x y)*g x)^2) a ∧ a ≤ 2*∫ x, g x*g x := by
  let a (i y) := ∫ x, ψ (ins i x y)*g x
  have da (i) : Dec (a i) := ⟨((d.b.cmp (ins_c i)).cmp continuous_swap).par h.i,((slice i ((h.b.cmp (continuous_apply i)).im d.i)).ff fun y => by simp [a,mul_comm]).i⟩
  refine ⟨_,HM.sum univ fun i _ => (da i).sq.h,?_⟩
  --> ⊢ ∑ i, ∫ (x : Cf n), a i x ^ 2 ≤ 2 * ∫ (x : Space), g x * g x
  rcases ((h.mul h).h.nn fun _ => mul_self_nonneg _).eq_or_lt with z|p
  --> z : 0 = ∫ (x : Space), g x * g x
  · have e := (integral_eq_zero_iff_of_nonneg (fun _ => mul_self_nonneg _) (h.mul h).i).1 z.symm
    --> e : (fun x => g x * g x) =ᵐ[volume] 0
    have z0 (i y) : a i y = 0 := integral_eq_zero_of_ae (e.mono fun x hx => by simp at hx; /-> i : Fin (n + 1);  y : Cf n;  x : Space;  hx : g x = 0  ⊢ (fun x => ψ (ins i x y) * g x) x = 0 x -/ simp [hx])
    simp [z0,← z]
  --> p : 0 < ∫ (x : Space), g x * g x
  let Φ (i) (X : Cf (n+1)) := g (X i)*a i fun k => X (i.succAbove k)
  have e (i x y) : Φ i (ins i x y) = g x*a i y := by simp [Φ]
  have dΦ (i) : Dec (Φ i) := ⟨(h.b.cmp (continuous_apply i)).mul ((da i).b.cmp (by fun_prop)),by rw [ins_I i]; simp only [e]; /-> i : Fin (n + 1)  ⊢ Integrable (fun p => g p.1 * a i p.2) (volume.prod volume) -/ exact h.i.mul_prod (da i).i⟩
  have A (i) {F} (k : Dec F) {b} (q : ∫ y, a i y*∫ x, F (ins i x y)*g x = b) : HI (fun X => Φ i X*F X) b := ⟨((dΦ i).mul k).i,by
    --> i : Fin (n + 1);  F : Cf (n + 1) → ℝ;  k : Dec F;  b : ℝ
    --> q : ∫ (y : Cf n), a i y * ∫ (x : Space), F (ins i x y) * g x = b
    --> ⊢ ∫ (x : Cf (n + 1)), Φ i x * F x = b
    rw [← (slice i ((dΦ i).mul k).i).e,← q]; simp only [e,← integral_const_mul]; congr! 4; /-> x✝¹ : Cf n;  x✝ : Space  ⊢ g x✝ * a i x✝¹ * F (ins i x✝ x✝¹) = a i x✝¹ * (F (ins i x✝ x✝¹) * g x✝) -/ ring⟩
  have K (S : Finset (Fin (n+1))) (s : ∀ i ∈ S, ∀ j ∈ S, (i.val<up ↔ j.val<up)) : ∑ i ∈ S, ∫ y, a i y^2 ≤ ∫ x, g x*g x := by
    refine bessel S (Φ := Φ) p ⟨d.sq.i,N⟩ (fun i => A i d (by simp only [pow_two]; rfl)) (fun i => A i (dΦ i) ?_) fun i hi j hj ne => A i (dΦ j) ?_
    --> i : Fin (n + 1)
    --> ⊢ ∫ (y : Cf n), a i y * ∫ (x : Space), Φ i (ins i x y) * g x = (∫ (x : Space), g x * g x) * ∫ (y : Cf n), a i y ^ 2
    · simp only [e,mul_right_comm (g _),integral_mul_const]; rw [← integral_const_mul]; congr! 2; /-> x✝ : Cf n  ⊢ a i x✝ * ((∫ (a : Space), g a * g a) * a i x✝) = (∫ (x : Space), g x * g x) * a i x✝ ^ 2 -/ ring
    --> i : Fin (n + 1);  hi : i ∈ S;  j : Fin (n + 1);  hj : j ∈ S;  ne : i ≠ j
    --> ⊢ ∫ (y : Cf n), a i y * ∫ (x : Space), Φ j (ins i x y) * g x = 0
    suffices ∀ y, ∫ x, Φ j (ins i x y)*g x = 0 by simp [this]
    intro y
    --> y : Cf n
    let X := ins i 0 y
    let F (p : Space × Space) := ψ (Function.update (Function.update X i p.1) j p.2)*(g p.1*g p.2)
    have I : Integrable F (volume.prod volume) := (d.b.cmp (by fun_prop)).im (h.i.mul_prod h.i)
    have sw (p : Space × Space) : F p.swap = -F p := by
      simp only [F]; rw [← neg_mul,← P i j ne (s i hi j hj),mul_comm (g _)]; congr 2; funext k
      --> k : Fin (n + 1)
      --> ⊢ Function.update (Function.update X i p.swap.1) j p.swap.2 k = (Function.update (Function.update X i p.1) j p.2 ∘ ⇑(Equiv.swap i j)) k
      simp only [Function.comp,Function.update_apply,Equiv.swap_apply_def]; /-> ⊢ (if k = j then p.swap.2 else if k = i then p.swap.1 else X k) = if (if k = i then j else if k = j then i else k) = j then p.2 else if (if k = i then j else if k = j then i else k) = i then p.1 else X (if k = i then j else if k = j then i else k) -/ grind
    have z := integral_prod_swap (μ := volume) (ν := volume) F
    --> z : ∫ (z : Space × Space), F z.swap ∂volume.prod volume = ∫ (z : Space × Space), F z ∂volume.prod volume
    simp only [sw,integral_neg] at z
    --> z : -∫ (a : Space × Space), F a ∂volume.prod volume = ∫ (a : Space × Space), F a ∂volume.prod volume
    have z1 (x) : Φ j (ins i x y)*g x = g (X j)*∫ z, F (x,z) := by
      have u (Y : Cf (n+1)) (z : Space) : ins j z (fun k => Y (j.succAbove k)) = Function.update Y j z := Fin.insertNth_removeNth (α := fun _ => Space) j z Y
      simp only [Φ,a,u]; rw [← ins_u i 0 y x,Function.update_of_ne ne.symm,mul_assoc,← integral_mul_const]; congr! 3; simp only [F,X]; /-> ⊢ ψ (Function.update (Function.update (ins i 0 y) i x) j x✝) * g x✝ * g x = ψ (Function.update (Function.update (ins i 0 y) i x) j x✝) * (g x * g x✝) -/ ring
    simp only [z1,integral_const_mul]; rw [← integral_prod F I]; /-> ⊢ g (X j) * ∫ (z : Space × Space), F z ∂volume.prod volume = 0 -/ exact mul_eq_zero_of_right _ (by linarith)
  rw [← sum_filter_add_sum_filter_not univ (fun i : Fin (n+1) => i.val<up),two_mul]
  --> ⊢ (∑ x with ↑x < up, ∫ (x_1 : Cf n), a x x_1 ^ 2) + ∑ x with ¬↑x < up, ∫ (x_1 : Cf n), a x x_1 ^ 2 ≤ (∫ (x : Space), g x * g x) + ∫ (x : Space), g x * g x
  exact add_le_add (K _ (by simp +contextual)) (K _ (by simp; /-> ⊢ ∀ (i : Fin (n + 1)), up ≤ ↑i → ∀ (j : Fin (n + 1)), up ≤ ↑j → (↑i < up ↔ ↑j < up) -/ omega))
def Dv (ψ : Cf n → ℝ) (i : Fin n) (k : Fin 3) (X : Cf n) := fderiv ℝ ψ X (Pi.single i (ek k))
lemma sl_nice {ψ : Cf (n+1) → ℝ} (c : ContDiff ℝ (⊤:ℕ∞) ψ) (s : HasCompactSupport ψ) (i y) :
    Nice (fun x => ψ (ins i x y)) ∧ ∀ k x, dv k (fun x => ψ (ins i x y)) x = Dv ψ i k (ins i x y) := by
  have e : (fun x => ins i x y) = Function.update (ins i 0 y) i := by funext x; /-> x : Space  ⊢ ins i x y = Function.update (ins i 0 y) i x -/ simp
  have ce : IsClosedEmbedding fun x => ins i x y := e ▸ isClosedEmbedding_update _ _
  have D {F : Cf (n+1) → ℝ} (c : Continuous F) (s : HasCompactSupport F) : Dec fun x => F (ins i x y) :=
    ⟨(Bd.cs c s).cmp ce.continuous,(c.comp ce.continuous).integrable_of_hasCompactSupport (s.comp_isClosedEmbedding ce)⟩
  have p (k x) : PD k (fun x => ψ (ins i x y)) x (Dv ψ i k (ins i x y)) := by
    have u := hasFDerivAt_update (𝕜 := ℝ) (ins i 0 y) (i := i) x
    --> u : HasFDerivAt (Function.update (ins i 0 y) i) (ContinuousLinearMap.pi (Pi.single i (ContinuousLinearMap.id ℝ Space))) x
    rw [← e] at u
    --> u : HasFDerivAt (fun x => ins i x y) (ContinuousLinearMap.pi (Pi.single i (ContinuousLinearMap.id ℝ Space))) x
    refine ⟨_,(c.differentiable (by simp) _).hasFDerivAt.comp x u,?_⟩
    --> ⊢ (fderiv ℝ ψ (ins i x y) ∘SL ContinuousLinearMap.pi (Pi.single i (ContinuousLinearMap.id ℝ Space))) (ek k) = Dv ψ i k (ins i x y)
    simp only [Dv,ContinuousLinearMap.comp_apply]; congr 1; funext j; /-> j : Fin (n + 1)  ⊢ (ContinuousLinearMap.pi (Pi.single i (ContinuousLinearMap.id ℝ Space))) (ek k) j = Pi.single i (ek k) j -/ by_cases h : j=i <;> simp [h]
  exact ⟨.of p (D c.continuous s) fun k => D (F := Dv ψ i k) ((c.continuous_fderiv (by simp)).clm_apply continuous_const) (s.fderiv_apply ℝ _),fun k x => (p k x).e⟩
def Vn (z : ℝ) (x : Space) := ∑ A ∈ range 15, ZZ z A*(1/‖x-pt (RR A)‖)
def Pot (z : ℝ) (X : Cf n) := ∑ i, (∑ j ∈ Iio i, 1/‖X i-X j‖-Vn z (X i))+Enn z
def ed (z : ℝ) (ψ : Cf n → ℝ) (X : Cf n) := 1/2*∑ i, ∑ k, Dv ψ i k X^2+Pot z X*ψ X^2
def St (ψ : Cf n → ℝ) := ContDiff ℝ (⊤:ℕ∞) ψ ∧ HasCompactSupport ψ ∧ Pauli 28 ψ ∧ ∫ X, ψ X^2 = 1
def Wt (W : Space → ℝ) := ∀ f, Dec f → Integrable fun x => W x*f x
lemma Vn_w (z) : Wt (Vn z) := fun f h => ((HM.sum (range 15) fun A _ => (hm (h.s1 (pt (RR A)))).c (ZZ z A)).ff fun x => by simp only [Vn,sum_mul,mul_assoc]).i
variable {ψ : Cf (n+1) → ℝ}
lemma St.d (h : St ψ) : Dec ψ := .cs h.1.continuous h.2.1
lemma St.k (h : St ψ) (i k) : Dec (Dv ψ i k) := .cs ((h.1.continuous_fderiv (by simp)).clm_apply continuous_const) (h.2.1.fderiv_apply ℝ _)
lemma St.s (h : St ψ) : HasCompactSupport fun X => ψ X^2 := h.2.1.comp_left (g := fun x : ℝ => x^2) (by simp)
lemma St.w (h : St ψ) {W} (w : Wt W) (i) : Integrable fun X => W (X i)*ψ X^2 :=
  dom h.d.sq.b.1 h.s (one_w i (fun _ => gs_i one_pos 0) (hm (w _ (gs_d one_pos 0)))).i
lemma St.e (h : St ψ) (z) : Integrable (ed z ψ) :=
  ((((HM.sum univ fun i _ => HM.sum univ fun k _ => (h.k i k).sq.h).c (1/2)).add ((HM.sum univ fun i _ => (HM.sum (Iio i) fun j hj => hm (dom h.d.sq.b.1 h.s (sing_p i j (mem_Iio.1 hj).ne fun _ => gs_d one_pos 0))).sub (hm (h.w (Vn_w z) i))).add (h.d.sq.h.c (Enn z)))).ff fun X => by simp only [ed,Pot,add_mul,sum_mul,sub_mul]).i
lemma lower (h : St ψ) (z C : ℝ) {W} (w : Wt W) (m : ℕ) (g : ℕ → Space → ℝ) (dg : ∀ t, Dec (g t))
    (A : ∀ X : Cf (n+1), (∀ i j, i≠j → X i≠X j) → (∀ i A, X i≠pt (RR A)) → ∑ i, W (X i)+C ≤ Pot z X)
    (B : ∀ u, Nice u → 0 ≤ 1/2*(∫ x, gr u u x)+(∫ x, W x*u x^2)+∑ t ∈ range m, (∫ x, u x*g t x)^2) :
    C-2*∑ t ∈ range m, ∫ x, g t x*g t x ≤ ∫ X, ed z ψ X := by
  choose a H L using fun t => pauli h.d h.2.2.2 h.2.2.1 (dg t)
  --> a : ℕ → ℝ;  H : ∀ (t : ℕ), HI (fun y => ∑ i, (∫ (x : Space), ψ (ins i x y) * g t x) ^ 2) (a t)
  --> L : ∀ (t : ℕ), a t ≤ 2 * ∫ (x : Space), g t x * g t x
  have K (i) := Dec.sum (s := univ) fun k _ => (h.k i k).sq
  --> K : ∀ (i : Fin (n + 1)), Dec fun x => ∑ i_1, Dv ψ i i_1 x ^ 2
  have x := ((HM.sum univ fun i _ => ((slice i (K i).i).c (1/2)).add (slice i (h.w w i))).add (HM.sum (range m) fun t _ => H t)).nn fun y => by
    --> y : Cf n
    --> ⊢ 0 ≤ ∑ i, ((1 / 2 * ∫ (x : Space), ∑ i_1, Dv ψ i i_1 (ins i x y) ^ 2) + ∫ (x : Space), W (ins i x y i) * ψ (ins i x y) ^ 2) + ∑ i ∈ range m, ∑ i_1, (∫ (x : Space), ψ (ins i_1 x y) * g i x) ^ 2
    rw [sum_comm,← sum_add_distrib]; refine sum_nonneg fun i _ => ?_
    --> i : Fin (n + 1);  x✝ : i ∈ univ
    --> ⊢ 0 ≤ … + ∑ x ∈ range m, (∫ (x_1 : Space), ψ (ins i x_1 y) * g x x_1) ^ 2
    obtain ⟨p,q⟩ := sl_nice h.1 h.2.1 i y
    --> p : Nice fun x => ψ (ins i x y)
    --> q : ∀ (k : Fin 3) (x : Space), dv k (fun x => ψ (ins i x y)) x = Dv ψ i k (ins i x y)
    simpa only [gr,q,ins_s,pow_two] using B _ p
  --> x : 0 ≤ ∑ i, ((1 / 2 * ∫ (X : Cf (n + 1)), ∑ i_1, Dv ψ i i_1 X ^ 2) + ∫ (X : Cf (n + 1)), W (X i) * ψ X ^ 2) + ∑ i ∈ range m, a i
  have ne : ∀ᵐ X : Cf (n+1), ∀ i A, X i≠pt (RR A) := by
    simp only [ae_all_iff]; /-> ⊢ ∀ (i : Fin (n + 1)) (i_1 : ℕ), ∀ᵐ (a : Cf (n + 1)), a i ≠ pt (RR i_1) -/ exact fun i A => Measure.ae_eval_ne (fun _ => (volume : Measure Space)) i _
  have y := ((HM.sum univ fun i _ => ((K i).h.c (1/2)).add (hm (h.w w i))).add (h.d.sq.h.c C)).ae (hm (h.e z)) (by
    --> ⊢ ∀ᵐ (x : Cf (n + 1)), ∑ i, (1 / 2 * ∑ i_1, Dv ψ i i_1 x ^ 2 + W (x i) * ψ x ^ 2) + C * ψ x ^ 2 ≤ ed z ψ x
    filter_upwards [ae_dist,ne] with X p q
    --> X : Cf (n + 1);  p : ∀ (i j : Fin (n + 1)), i ≠ j → X i ≠ X j
    --> q : ∀ (i : Fin (n + 1)) (A : ℕ), X i ≠ pt (RR A)
    --> ⊢ ∑ i, (1 / 2 * ∑ i_1, Dv ψ i i_1 X ^ 2 + W (X i) * ψ X ^ 2) + C * ψ X ^ 2 ≤ ed z ψ X
    rw [sum_add_distrib,← mul_sum,← sum_mul,ed]; /-> ⊢ 1 / 2 * ∑ i, ∑ i_1, Dv ψ i i_1 X ^ 2 + (∑ i, W (X i)) * ψ X ^ 2 + C * ψ X ^ 2 ≤ 1 / 2 * ∑ i, ∑ k, Dv ψ i k X ^ 2 + Pot z X * ψ X ^ 2 -/ linear_combination ψ X^2*A X p q)
  --> y : ∑ i, ((1 / 2 * ∫ (x : Cf (n + 1)), ∑ i_1, Dv ψ i i_1 x ^ 2) + ∫ (x : Cf (n + 1)), W (x i) * ψ x ^ 2) + C * ∫ (x : Cf (n + 1)), ψ x ^ 2 ≤ ∫ (x : Cf (n + 1)), ed z ψ x
  have := sum_le_sum (s := range m) fun t _ => L t
  --> this : ∑ i ∈ range m, a i ≤ ∑ i ∈ range m, 2 * ∫ (x : Space), g i x * g i x
  rw [← mul_sum] at this; rw [h.2.2.2] at y; /-> y : … + C * 1 ≤ ∫ (x : Cf (n + 1)), ed z ψ x;  this : ∑ i ∈ range m, a i ≤ 2 * ∑ i ∈ range m, ∫ (x : Space), g i x * g i x -/ linarith
end
section
variable {n : ℕ}
lemma Dv_mul {f g : Cf n → ℝ} (a : Differentiable ℝ f) (b : Differentiable ℝ g) (i k X) : Dv (fun X => f X*g X) i k X = f X*Dv g i k X+g X*Dv f i k X := by
  simp [Dv,fderiv_fun_mul (a X) (b X)]
lemma cutoff {ψ : Cf n → ℝ} {E N e : ℝ} (L : ∀ ψ : Cf n → ℝ, St ψ → E ≤ ∫ X, ed 1 ψ X) (c : ContDiff ℝ (⊤:ℕ∞) ψ) (P : Pauli 28 ψ)
    (hN : HI (fun X => ψ X^2) N) (p : 0<N) (K : ∀ i k, Integrable fun X => Dv ψ i k X^2) (he : HI (ed 1 ψ) e) : E ≤ e/N := by
  let b0 : ContDiffBump (0:Space) := ⟨1,2,one_pos,one_lt_two⟩
  obtain ⟨b,cb,sb,b1,sy⟩ : ∃ b : Cf n → ℝ, ContDiff ℝ (⊤:ℕ∞) b ∧ HasCompactSupport b ∧ b 0=1 ∧ ∀ (X) (σ : Equiv.Perm (Fin n)), b (X∘σ)=b X := by
    refine ⟨fun X => ∏ i, b0 (X i),contDiff_prod fun i _ => b0.contDiff.comp (contDiff_apply ℝ Space i),.intro (isCompact_univ_pi fun _ => b0.hasCompactSupport) fun X h => ?_,prod_eq_one fun _ _ => b0.one_of_mem_closedBall (by simp [b0]),fun X σ => σ.prod_comp univ (fun i => b0 (X i)) (by simp)⟩
    --> X : Cf n;  h : X ∉ Set.univ.pi fun x => tsupport ↑b0  ⊢ ∏ i, ↑b0 (X i) = 0
    simp at h; obtain ⟨i,h⟩ := h; /-> i : Fin n;  h : X i ∉ tsupport ↑b0 -/ exact prod_eq_zero (mem_univ i) (image_eq_zero_of_notMem_tsupport h)
  have bb := Bd.cs cb.continuous sb
  --> bb : Bd b
  have bd (i k) : Bd (Dv b i k) := .cs ((cb.continuous_fderiv (by simp)).clm_apply continuous_const) (sb.fderiv_apply ℝ _)
  have Q {f w : Cf n → ℝ} (h : Bd f) (I : Integrable w) : ∃ F : ℝ → ℝ, Continuous F ∧ F 0=f 0*(∫ X, w X) ∧ ∀ t, HI (fun X => f (t•X)*w X) (F t) := by
    have H (t : ℝ) := (h.cmp (continuous_const_smul t)).im I
    --> H : ∀ (t : ℝ), Integrable (fun x => f (t • x) * w x) volume
    obtain ⟨c,C,k⟩ := h
    --> c : Continuous f;  C : ℝ;  k : ∀ (x : Cf n), |f x| ≤ C
    exact ⟨_,continuous_of_dominated (fun t => (H t).1) (fun t => ae_of_all _ fun X => by rw [norm_mul]; gcongr; exact k _) (I.norm.const_mul C) (ae_of_all _ fun y => by fun_prop),by simp [integral_const_mul],fun t => hm (H t)⟩
  have M (i k) : Integrable fun X => ψ X*Dv ψ i k X := ((memLp_two_iff_integrable_sq c.continuous.aestronglyMeasurable).2 hN.i).integrable_mul ((memLp_two_iff_integrable_sq ((c.continuous_fderiv (by simp)).clm_apply continuous_const).aestronglyMeasurable).2 (K i k))
  obtain ⟨A,cA,A0,hA⟩ := Q bb.sq hN.i
  --> A : ℝ → ℝ;  cA : Continuous A;  A0 : A 0 = b 0 ^ 2 * ∫ (X : Cf n), ψ X ^ 2
  --> hA : ∀ (t : ℝ), HI (fun X => b (t • X) ^ 2 * ψ X ^ 2) (A t)
  obtain ⟨B,cB,B0,hB⟩ := Q bb.sq he.i
  --> B : ℝ → ℝ;  cB : Continuous B;  B0 : B 0 = b 0 ^ 2 * ∫ (X : Cf n), ed 1 ψ X
  --> hB : ∀ (t : ℝ), HI (fun X => b (t • X) ^ 2 * ed 1 ψ X) (B t)
  choose C cC _ hC using fun i k => Q (bb.mul (bd i k)) (M i k)
  --> C : Fin n → Fin 3 → ℝ → ℝ;  cC : ∀ (i : Fin n) (k : Fin 3), Continuous (C i k)
  --> h✝ : ∀ (i : Fin n) (k : Fin 3), C i k 0 = b 0 * Dv b i k 0 * ∫ (X : Cf n), ψ X * Dv ψ i k X
  --> hC : ∀ (i : Fin n) (k : Fin 3) (t : ℝ), HI (fun X => b (t • X) * Dv b i k (t • X) * (ψ X * Dv ψ i k X)) (C i k t)
  choose D cD _ hD using fun i k => Q (bd i k).sq hN.i
  --> D : Fin n → Fin 3 → ℝ → ℝ;  cD : ∀ (i : Fin n) (k : Fin 3), Continuous (D i k)
  --> h✝ : ∀ (i : Fin n) (k : Fin 3), D i k 0 = Dv b i k 0 ^ 2 * ∫ (X : Cf n), ψ X ^ 2
  --> hD : ∀ (i : Fin n) (k : Fin 3) (t : ℝ), HI (fun X => Dv b i k (t • X) ^ 2 * ψ X ^ 2) (D i k t)
  simp only [b1,hN.e,he.e,one_pow,one_mul] at A0 B0
  --> A0 : A 0 = N;  B0 : B 0 = e
  have ct : ContinuousAt (fun t => (A t)⁻¹*(B t+1/2*∑ i, ∑ k, (2*t*C i k t+t^2*D i k t))) 0 := (cA.continuousAt.inv₀ (by linarith)).mul (Continuous.continuousAt (by fun_prop))
  refine (ge_of_tendsto (ct.tendsto.mono_left (nhdsWithin_le_nhds (s := Set.Ioi 0))) ?_).trans (by simp [A0,B0,div_eq_inv_mul])
  --> ⊢ ∀ᶠ (c : ℝ) in 𝓝[>] 0, E ≤ (A c)⁻¹ * (B c + 1 / 2 * ∑ i, ∑ k, (2 * c * C i k c + c ^ 2 * D i k c))
  filter_upwards [self_mem_nhdsWithin,nhdsWithin_le_nhds ((cA.tendsto 0).eventually (lt_mem_nhds (show 0<A 0 by linarith)))] with t (tp : 0<t) (ap : 0<A t)
  --> t : ℝ;  tp : 0 < t;  ap : 0 < A t
  --> ⊢ E ≤ (A t)⁻¹ * (B t + 1 / 2 * ∑ i, ∑ k, (2 * t * C i k t + t ^ 2 * D i k t))
  obtain ⟨r,hr⟩ : ∃ r : ℝ, r^2=(A t)⁻¹ := ⟨_,Real.sq_sqrt (by positivity)⟩
  have d (i k X) : Dv (fun X => r*(b (t•X)*ψ X)) i k X = r*(b (t•X)*Dv ψ i k X+t*ψ X*Dv b i k (t•X)) := by
    have := ((((cb.differentiable (by simp) _).hasFDerivAt.comp X ((hasFDerivAt_id (𝕜 := ℝ) X).const_smul t)).mul (c.differentiable (by simp) X).hasFDerivAt).const_mul r).fderiv
    --> this : fderiv ℝ (fun y => r * (b ∘ (t • id) * ψ) y) X = r • ((b ∘ (t • id)) X • fderiv ℝ ψ X + ψ X • fderiv ℝ b ((t • id) X) ∘SL (t • ContinuousLinearMap.id ℝ (Cf n)))
    refine (congrArg (fun L : Cf n →L[ℝ] ℝ => L (Pi.single i (ek k))) this).trans ?_
    --> ⊢ (r • ((b ∘ (t • id)) X • fderiv ℝ ψ X + ψ X • fderiv ℝ b ((t • id) X) ∘SL (t • ContinuousLinearMap.id ℝ (Cf n)))) (Pi.single i (ek k)) = …
    simp [Dv]; /-> ⊢ r * (b (t • X) * (fderiv ℝ ψ X) (Pi.single i (ek k))) + r * (ψ X * (t * (fderiv ℝ b (t • X)) (Pi.single i (ek k)))) = r * (b (t • X) * (fderiv ℝ ψ X) (Pi.single i (ek k)) + t * ψ X * (fderiv ℝ b (t • X)) (Pi.single i (ek k))) -/ ring
  refine (L (fun X => r*(b (t•X)*ψ X)) ⟨by fun_prop,(sb.comp_smul tp.ne').mul_right.mul_left,fun i j a s X => ?_,(((hA t).c (r^2)).eq (fun X => by ring) (by rw [hr]; field_simp)).e⟩).trans_eq ?_
  --> i j : Fin n;  a : i ≠ j;  s : ↑i < 28 ↔ ↑j < 28;  X : Fin n → Space
  --> ⊢ (fun X => r * (b (t • X) * ψ X)) (X ∘ ⇑(Equiv.swap i j)) = -(fun X => r * (b (t • X) * ψ X)) X
  · dsimp only; rw [P i j a s,show t•(X∘Equiv.swap i j)=(t•X)∘Equiv.swap i j from rfl,sy]; /-> ⊢ r * (b (t • X) * -ψ X) = -(r * (b (t • X) * ψ X)) -/ ring
  --> ⊢ ∫ (X : Cf n), ed 1 (fun X => r * (b (t • X) * ψ X)) X = …
  rw [← hr]
  --> ⊢ ∫ (X : Cf n), ed 1 (fun X => r * (b (t • X) * ψ X)) X = r ^ 2 * (B t + 1 / 2 * ∑ i, ∑ k, (2 * t * C i k t + t ^ 2 * D i k t))
  refine ((((hB t).add ((HM.sum univ fun i _ => HM.sum univ fun k _ => ((hC i k t).c (2*t)).add ((hD i k t).c (t^2))).c (1/2))).c (r^2)).ff fun X => ?_).e
  --> X : Cf n
  --> ⊢ … = r ^ 2 * (b (t • X) ^ 2 * ed 1 ψ X + 1 / 2 * ∑ i, ∑ i_1, (2 * t * (b (t • X) * Dv b i i_1 (t • X) * (ψ X * Dv ψ i i_1 X)) + t ^ 2 * (Dv b i i_1 (t • X) ^ 2 * ψ X ^ 2)))
  simp only [ed,d]; simp only [mul_add,mul_sum]; rw [add_right_comm]; simp only [← sum_add_distrib]; congr 1
  --> ⊢ ∑ x, ∑ i, 1 / 2 * (r * (b (t • X) * Dv ψ x i X) + r * (t * ψ X * Dv b x i (t • X))) ^ 2 = ∑ x, ∑ x_1, (r ^ 2 * (b (t • X) ^ 2 * (1 / 2 * Dv ψ x x_1 X ^ 2)) + (r ^ 2 * (1 / 2 * (2 * t * (b (t • X) * Dv b x x_1 (t • X) * (ψ X * Dv ψ x x_1 X)))) + r ^ 2 * (1 / 2 * (t ^ 2 * (Dv b x x_1 (t • X) ^ 2 * ψ X ^ 2)))))
  · congr! 2; /-> x✝¹ : Fin n;  a✝¹ : x✝¹ ∈ univ;  x✝ : Fin 3;  a✝ : x✝ ∈ univ  ⊢ 1 / 2 * (r * (b (t • X) * Dv ψ x✝¹ x✝ X) + r * (t * ψ X * Dv b x✝¹ x✝ (t • X))) ^ 2 = r ^ 2 * (b (t • X) ^ 2 * (1 / 2 * Dv ψ x✝¹ x✝ X ^ 2)) + (r ^ 2 * (1 / 2 * (2 * t * (b (t • X) * Dv b x✝¹ x✝ (t • X) * (ψ X * Dv ψ x✝¹ x✝ X)))) + r ^ 2 * (1 / 2 * (t ^ 2 * (Dv b x✝¹ x✝ (t • X) ^ 2 * ψ X ^ 2)))) -/ ring
  --> ⊢ Pot 1 X * (r * (b (t • X) * ψ X)) ^ 2 = r ^ 2 * (b (t • X) ^ 2 * (Pot 1 X * ψ X ^ 2))
  · ring
abbrev Pm (n : ℕ) := Equiv.Perm (Fin n)
def dl {α : Type} [DecidableEq α] (i j : α) : ℝ := if i=j then 1 else 0
def sp (i : Fin n) : Bool := i.val<28
def wg (σ : Pm n) : ℝ := if ∀ i, sp (σ i)=sp i then ((Equiv.Perm.sign σ:ℤ):ℝ) else 0
lemma wg_s {σ : Pm n} (h : wg σ≠0) : ∀ i, sp (σ i)=sp i := by by_contra k; /-> k : ¬∀ (i : Fin n), sp (σ i) = sp i  ⊢ False -/ exact h (if_neg k)
lemma wg_w (σ : Pm n) {i j} (e : i≠j) (s : sp i=sp j) : wg (σ*Equiv.swap i j) = -wg σ := by
  have a (k) : sp (Equiv.swap i j k)=sp k := by grind
  have : (∀ k, sp ((σ*Equiv.swap i j) k)=sp k) ↔ ∀ k, sp (σ k)=sp k := ⟨fun h k => by simpa [a] using h (Equiv.swap i j k),fun h k => by simp [h,a]⟩
  simp only [wg,this]; /-> ⊢ (if ∀ (k : Fin n), sp (σ k) = sp k then ↑↑(Equiv.Perm.sign (σ * Equiv.swap i j)) else 0) = -if ∀ (i : Fin n), sp (σ i) = sp i then ↑↑(Equiv.Perm.sign σ) else 0 -/ split_ifs <;> simp [e]
lemma wg_x {σ : Pm n} (h : wg σ≠0) {i j} (e : i≠j) : wg (σ*Equiv.swap i j) = -dl (sp (σ i)) (sp (σ j))*wg σ := by
  simp only [wg_s h,dl]; split_ifs with s
  --> s : sp i = sp j  ⊢ wg (σ * Equiv.swap i j) = -1 * wg σ
  · simp [wg_w σ e s]
  --> s : ¬sp i = sp j  ⊢ wg (σ * Equiv.swap i j) = -0 * wg σ
  · rw [wg,if_neg]; simp; intro k; have := k i; simp [wg_s h] at this; /-> k : ∀ (i_1 : Fin n), sp ((σ * Equiv.swap i j) i_1) = sp i_1;  this : sp j = sp i  ⊢ False -/ exact s this.symm
lemma pm2 {σ τ : Pm n} {i j} (h : ∀ k, k≠j → k≠i → σ k=τ k) : τ=σ ∨ τ=σ*Equiv.swap i j := by
  obtain ⟨a,ha⟩ := σ.surjective (τ i); obtain ⟨b,hb⟩ := σ.surjective (τ j)
  --> a : Fin n;  ha : σ a = τ i;  b : Fin n;  hb : σ b = τ j
  have I := τ.injective
  --> I : Function.Injective ⇑τ
  have A : a=i ∨ a=j := by grind
  have B : b=i ∨ b=j := by grind
  rcases A with A|A
  --> A : a = i
  · left; refine Equiv.ext fun k => ?_; /-> k : Fin n  ⊢ τ k = σ k -/ grind
  --> A : a = j
  · right; refine Equiv.ext fun k => ?_; simp only [Equiv.Perm.mul_apply]; /-> k : Fin n  ⊢ τ k = σ ((Equiv.swap i j) k) -/ grind
lemma pd0 (σ τ : Pm n) : ∏ k, dl (σ k) (τ k) = dl τ σ := by simp [dl,prod_boole,Equiv.ext_iff,eq_comm]
lemma pd1 (σ τ : Pm n) (i) : ∏ k ∈ univ.erase i, dl (σ k) (τ k) = dl τ σ := by
  simp only [dl,prod_boole]; congr 1; refine propext ⟨fun h => ?_,by simp +contextual⟩
  --> h : ∀ i_1 ∈ univ.erase i, σ i_1 = τ i_1  ⊢ τ = σ
  simpa [← Equiv.Perm.one_def] using pm2 (i := i) (j := i) fun k a _ => h k (by simpa)
lemma pd2 (σ τ : Pm n) {i j} (e : i≠j) : ∏ k ∈ (univ.erase i).erase j, dl (σ k) (τ k) = dl τ σ+dl τ (σ*Equiv.swap i j) := by
  have : (∀ k ∈ (univ.erase i).erase j, σ k=τ k) ↔ τ=σ ∨ τ=σ*Equiv.swap i j := ⟨fun h => pm2 fun k a b => h k (by simp [a,b]),by rintro (rfl|rfl) <;> simp +contextual [Equiv.swap_apply_def]⟩
  have ne : σ≠σ*Equiv.swap i j := by simpa
  simp only [dl,prod_boole,this]; /-> ⊢ (if τ = σ ∨ τ = σ * Equiv.swap i j then 1 else 0) = (if τ = σ then 1 else 0) + if τ = σ * Equiv.swap i j then 1 else 0 -/ grind
lemma wbil {f : Pm n → Cf n → ℝ} {w : Cf n → ℝ} (M : Pm n → Pm n → ℝ) (m : Pm n → ℝ)
    (h : ∀ σ τ, wg σ≠0 → wg τ≠0 → HI (fun X => w X*(f σ X*f τ X)) (M σ τ)) (k : ∀ σ, wg σ≠0 → ∑ τ, M σ τ*wg τ=wg σ*m σ) :
    HI (fun X => w X*(∑ σ, wg σ*f σ X)^2) (∑ σ, wg σ^2*m σ) := by
  have H (σ τ) : HI (fun X => wg σ*wg τ*(w X*(f σ X*f τ X))) (wg σ*(M σ τ*wg τ)) := by
    by_cases a : wg σ=0; /-> a : wg σ = 0 -/ constructor <;> simp [a]
    --> a : ¬wg σ = 0
    by_cases b : wg τ=0; /-> b : wg τ = 0 -/ constructor <;> simp [b]
    --> b : ¬wg τ = 0
    exact ((h σ τ a b).c _).eq (fun _ => rfl) (by ring)
  refine (HM.sum univ fun σ _ => HM.sum univ fun τ _ => H σ τ).eq (fun X => ?_) (sum_congr rfl fun σ _ => ?_)
  --> X : Cf n  ⊢ w X * (∑ σ, wg σ * f σ X) ^ 2 = ∑ i, ∑ i_1, wg i * wg i_1 * (w X * (f i X * f i_1 X))
  · rw [pow_two,sum_mul_sum]; simp only [mul_sum]; congr! 2; /-> x✝¹ : Pm n;  a✝¹ : x✝¹ ∈ univ;  x✝ : Pm n;  a✝ : x✝ ∈ univ  ⊢ w X * (wg x✝¹ * f x✝¹ X * (wg x✝ * f x✝ X)) = wg x✝¹ * wg x✝ * (w X * (f x✝¹ X * f x✝ X)) -/ ring
  --> σ : Pm n;  x✝ : σ ∈ univ  ⊢ wg σ ^ 2 * m σ = ∑ i, wg σ * (M σ i * wg i)
  · by_cases a : wg σ=0; simp [a]; rw [← mul_sum,k σ a]; /-> a : ¬wg σ = 0  ⊢ wg σ ^ 2 * m σ = wg σ * (wg σ * m σ) -/ ring
lemma slater {E : ℝ} (L : ∀ ψ : Cf (n+1) → ℝ, St ψ → E ≤ ∫ X, ed 1 ψ X) (φ : Fin (n+1) → Space → ℝ) (c : ∀ i, ContDiff ℝ (⊤:ℕ∞) (φ i)) (N : ∀ i, Nice (φ i))
    (O : ∀ i j, sp i=sp j → HI (fun x => φ i x*φ j x) (dl i j)) (V : Fin (n+1) → Fin (n+1) → Fin (n+1) → Fin (n+1) → ℝ)
    (hV : ∀ a b c d, HI (fun y => (∫ x, 1/‖x-y‖*(φ a x*φ b x))*(φ c y*φ d y)) (V a b c d)) (sy : ∀ a b c d, V a b c d=V c d a b) :
    E ≤ ∑ i, (1/2*(∫ x, gr (φ i) (φ i) x)-∫ x, Vn 1 x*(φ i x*φ i x))+(∑ i, ∑ j, (V i i j j-dl (sp i) (sp j)*V i j j i))/2+Enn 1 := by
  let ψ (X : Cf (n+1)) := ∑ σ : Pm (n+1), wg σ*∏ i, φ (σ i) (X i)
  have o {σ τ : Pm (n+1)} (a : wg σ≠0) (b : wg τ≠0) (k) := O (σ k) (τ k) (by rw [wg_s a,wg_s b])
  --> o : ∀ {σ τ : Pm (n + 1)}, wg σ ≠ 0 → wg τ ≠ 0 → ∀ (k : Fin (n + 1)), HI (fun x => φ (σ k) x * φ (τ k) x) (dl (σ k) (τ k))
  have D (a b) := (N a).d.mul (N b).d
  --> D : ∀ (a b : Fin (n + 1)), Dec fun x => φ a x * φ b x
  have h0 : HI (fun X => 1*ψ X^2) _ := wbil (fun σ τ => dl τ σ) (fun _ => 1) (fun σ τ a b => (hprod (o a b)).eq (by simp [prod_mul_distrib]) (pd0 σ τ).symm) (by simp [dl])
  --> h0 : HI (fun X => 1 * ψ X ^ 2) (∑ σ, wg σ ^ 2 * 1)
  have h1 (i) : HI (fun X => Vn 1 (X i)*ψ X^2) _ := wbil (fun σ τ => (∫ x, Vn 1 x*(φ (σ i) x*φ (τ i) x))*dl τ σ) (fun σ => ∫ x, Vn 1 x*(φ (σ i) x*φ (σ i) x))
    (fun σ τ a b => (one_w i (o a b) (hm (Vn_w 1 _ (D _ _)))).eq (by simp [prod_mul_distrib]) (by rw [pd1])) (by simp [dl,mul_comm])
  --> h1 : ∀ (i : Fin (n + 1)), HI (fun X => Vn 1 (X i) * ψ X ^ 2) (∑ σ, wg σ ^ 2 * ∫ (x : Space), Vn 1 x * (φ (σ i) x * φ (σ i) x))
  let W (i j) := V i i j j-dl (sp i) (sp j)*V i j j i
  have h2 (i j) (e : i≠j) : HI (fun X => 1/‖X i-X j‖*ψ X^2) _ := wbil (fun σ τ => V (σ i) (τ i) (σ j) (τ j)*(dl τ σ+dl τ (σ*Equiv.swap i j))) (fun σ => W (σ i) (σ j))
    (fun σ τ a b => (two_p i j e.symm (fun _ => D _ _) (o a b) (hV _ _ _ _)).eq (by simp [prod_mul_distrib]) (by rw [pd2 _ _ e])) (fun σ a => by
      --> i j : Fin (n + 1);  e : i ≠ j;  σ : Pm (n + 1);  a : wg σ ≠ 0
      --> ⊢ ∑ τ, V (σ i) (τ i) (σ j) (τ j) * (dl τ σ + dl τ (σ * Equiv.swap i j)) * wg τ = wg σ * W (σ i) (σ j)
      simp [dl,mul_add,add_mul,sum_add_distrib,wg_x a e,W]; /-> ⊢ (V (σ i) (σ i) (σ j) (σ j) * wg σ + -if sp (σ i) = sp (σ j) then V (σ i) (σ j) (σ j) (σ i) * wg σ else 0) = wg σ * (V (σ i) (σ i) (σ j) (σ j) - if sp (σ i) = sp (σ j) then V (σ i) (σ j) (σ j) (σ i) else 0) -/ split_ifs <;> ring)
  --> h2 : ∀ (i j : Fin (n + 1)), i ≠ j → HI (fun X => 1 / ‖X i - X j‖ * ψ X ^ 2) (∑ σ, wg σ ^ 2 * W (σ i) (σ j))
  have d (i k X) : Dv ψ i k X = ∑ σ : Pm (n+1), wg σ*(dv k (φ (σ i)) (X i)*∏ j ∈ univ.erase i, φ (σ j) (X j)) := by
    have := HasFDerivAt.fun_sum (u := univ) fun (σ : Pm (n+1)) _ => (HasFDerivAt.finset_prod (u := univ) fun j _ => ((N (σ j)).f (X j)).hasFDerivAt.comp X (hasFDerivAt_apply (𝕜 := ℝ) j X)).const_mul (wg σ)
    --> this : HasFDerivAt (fun y => ∑ i, wg i * ∏ i_1, (φ (i i_1) ∘ fun f => f i_1) y) (∑ i, wg i • ∑ i_1, (∏ j ∈ univ.erase i_1, (φ (i j) ∘ fun f => f j) X) • fderiv ℝ (φ (i i_1)) (X i_1) ∘SL ContinuousLinearMap.proj i_1) X
    refine (congrArg (fun L : Cf (n+1) →L[ℝ] ℝ => L (Pi.single i (ek k))) this.fderiv).trans ?_
    --> ⊢ (∑ i, wg i • ∑ i_1, (∏ j ∈ univ.erase i_1, (φ (i j) ∘ fun f => f j) X) • fderiv ℝ (φ (i i_1)) (X i_1) ∘SL ContinuousLinearMap.proj i_1) (Pi.single i (ek k)) = …
    simp [Pi.single_apply,apply_ite,dv,mul_comm]
  have h3 (i k) : HI (fun X => 1*Dv ψ i k X^2) (∑ σ : Pm (n+1), wg σ^2*∫ x, dv k (φ (σ i)) x*dv k (φ (σ i)) x) := by
    simp only [d]
    --> ⊢ HI (fun X => 1 * (∑ σ, wg σ * (dv k (φ (σ i)) (X i) * ∏ j ∈ univ.erase i, φ (σ j) (X j))) ^ 2) …
    exact wbil (fun σ τ => (∫ x, dv k (φ (σ i)) x*dv k (φ (τ i)) x)*dl τ σ) _ (fun σ τ a b => (one_p i (o a b) (((N (σ i)).g k).mul ((N (τ i)).g k)).h).eq (fun X => by rw [prod_mul_distrib]; ring) (by rw [pd1])) (by simp [dl,mul_comm])
  simp only [one_mul,mul_one] at h0 h3
  --> h0 : HI (fun X => ψ X ^ 2) (∑ x, wg x ^ 2)
  --> h3 : ∀ (i : Fin (n + 1)) (k : Fin 3), HI (fun X => Dv ψ i k X ^ 2) …
  have p : 0<∑ σ : Pm (n+1), wg σ^2 := sum_pos' (fun _ _ => sq_nonneg _) ⟨1,mem_univ _,by simp [wg]⟩
  refine (cutoff L (ψ := ψ) (ContDiff.sum fun σ _ => contDiff_const.mul (contDiff_prod fun i _ => (c _).comp (contDiff_apply ℝ Space i))) (fun i j e s X => ?_) h0 p (fun i k => (h3 i k).i)
    ((((HM.sum univ fun i _ => HM.sum univ fun k _ => h3 i k).c (1/2)).add ((HM.sum univ fun i _ => (HM.sum (Iio i) fun j hj => h2 i j (mem_Iio.1 hj).ne').sub (h1 i)).add (h0.c (Enn 1)))).ff fun X => by simp only [ed,Pot,add_mul,sum_mul,sub_mul])).trans_eq ?_
  --> i j : Fin (n + 1);  e : i ≠ j;  s : ↑i < 28 ↔ ↑j < 28;  X : Fin (n + 1) → Space
  --> ⊢ ψ (X ∘ ⇑(Equiv.swap i j)) = -ψ X
  · simp only [ψ]; rw [← Equiv.sum_comp (Equiv.mulRight (Equiv.swap i j)),← sum_neg_distrib]; congr! 1 with σ
    --> σ : Equiv.Perm (Fin (n + 1));  a✝ : σ ∈ univ
    --> ⊢ wg ((Equiv.mulRight (Equiv.swap i j)) σ) * ∏ i_1, φ (((Equiv.mulRight (Equiv.swap i j)) σ) i_1) ((X ∘ ⇑(Equiv.swap i j)) i_1) = -(wg σ * ∏ i, φ (σ i) (X i))
    rw [← neg_mul,← wg_w σ e (by simp [sp,s]),← Equiv.prod_comp (Equiv.swap i j) (fun k => φ (σ k) (X k))]; /-> ⊢ … = wg (σ * Equiv.swap i j) * ∏ i_1, φ (σ ((Equiv.swap i j) i_1)) (X ((Equiv.swap i j) i_1)) -/ rfl
  --> ⊢ ((1 / 2 * ∑ i, ∑ i_1, ∑ σ, wg σ ^ 2 * ∫ (x : Space), dv i_1 (φ (σ i)) x * dv i_1 (φ (σ i)) x) + (∑ i, (∑ i_1 < i, ∑ σ, wg σ ^ 2 * W (σ i) (σ i_1) - ∑ σ, wg σ ^ 2 * ∫ (x : Space), Vn 1 x * (φ (σ i) x * φ (σ i) x)) + Enn 1 * ∑ x, wg x ^ 2)) / ∑ x, wg x ^ 2 = …
  have sc {ι : Type} (S : Finset ι) (f : ι → Pm (n+1) → ℝ) : ∑ i ∈ S, ∑ σ, wg σ^2*f i σ = ∑ σ, wg σ^2*∑ i ∈ S, f i σ := by rw [sum_comm]; /-> ⊢ ∑ y, ∑ x ∈ S, wg y ^ 2 * f x y = ∑ σ, wg σ ^ 2 * ∑ i ∈ S, f i σ -/ simp only [mul_sum]
  have w (σ : Pm (n+1)) : ∑ i, ∑ j ∈ Iio i, W (σ i) (σ j) = (∑ i, ∑ j, W i j)/2 := by
    have := half (fun i j => W (σ i) (σ j)) fun i j => by simp only [W,dl,eq_comm]; /-> i j : Fin (n + 1)  ⊢ V (σ i) (σ i) (σ j) (σ j) - (if sp (σ i) = sp (σ j) then 1 else 0) * V (σ i) (σ j) (σ j) (σ i) = V (σ j) (σ j) (σ i) (σ i) - (if sp (σ i) = sp (σ j) then 1 else 0) * V (σ j) (σ i) (σ i) (σ j) -/ rw [sy,sy (σ i) (σ j)]
    --> this : ∑ i, ∑ j, W (σ i) (σ j) = 2 * ∑ i, ∑ j < i, W (σ i) (σ j) + ∑ i, W (σ i) (σ i)
    simp only [Equiv.sum_comp σ (W _),show ∀ i, W i i=0 by simp [W,dl],sum_const_zero] at this
    --> this : ∑ x, ∑ i, W (σ x) i = 2 * ∑ i, ∑ j < i, W (σ i) (σ j) + 0
    rw [Equiv.sum_comp σ (fun i => ∑ j, W i j)] at this; /-> this : ∑ i, ∑ j, W i j = 2 * ∑ i, ∑ j < i, W (σ i) (σ j) + 0 -/ linarith
  have g (a) : ∑ k, ∫ x, dv k (φ a) x*dv k (φ a) x = ∫ x, gr (φ a) (φ a) x := (HM.sum univ fun k _ => (((N a).g k).mul ((N a).g k)).h).e.symm
  change _ = _+(∑ i, ∑ j, W i j)/2+_
  --> ⊢ … = … + (∑ i, ∑ j, W i j) / 2 + Enn 1
  simp only [sum_sub_distrib,sc,w,g,Equiv.sum_comp _ (fun a => ∫ x, gr (φ a) (φ a) x),Equiv.sum_comp _ (fun a => ∫ x, Vn 1 x*(φ a x*φ a x)),← sum_mul,← mul_sum]
  --> ⊢ (1 / 2 * ((∑ i, wg i ^ 2) * ∑ i, ∫ (x : Space), gr (φ i) (φ i) x) + (((∑ i, wg i ^ 2) * ((∑ i, ∑ j, W i j) / 2) - (∑ i, wg i ^ 2) * ∑ i, …) + Enn 1 * ∑ i, wg i ^ 2)) / ∑ i, wg i ^ 2 = ((1 / 2 * ∑ i, ∫ (x : Space), gr (φ i) (φ i) x) - ∑ i, ∫ (x : Space), Vn 1 x * (φ i x * φ i x)) + (∑ i, ∑ j, W i j) / 2 + Enn 1
  rw [div_eq_iff p.ne']; /-> ⊢ … + … = (… + Enn 1) * ∑ σ, wg σ ^ 2 -/ ring
end
def Bf (n : ℕ) (M : ℕ → ℕ → ℝ) (u v : ℕ → ℝ) := ∑ i ∈ range n, ∑ j ∈ range n, u i*M i j*v j
lemma Bf_s {n M} (h : ∀ i j, M i j=M j i) (u v) : Bf n M u v=Bf n M v u := by unfold Bf; rw [sum_comm]; congr! 2; rw [h]; ring
lemma Bf_l (n m M) (c : ℕ → ℝ) (u : ℕ → ℕ → ℝ) (v) : Bf n M (fun i => ∑ a ∈ range m, c a*u a i) v = ∑ a ∈ range m, c a*Bf n M (u a) v := by
  simp only [Bf,sum_mul,mul_sum]; rw [sum_comm_cycle]; congr! 3; /-> a✝² : x✝² ∈ range m;  a✝¹ : x✝¹ ∈ range n;  a✝ : x✝ ∈ range n  ⊢ c x✝² * u x✝² x✝¹ * M x✝¹ x✝ * v x✝ = c x✝² * (u x✝² x✝¹ * M x✝¹ x✝ * v x✝) -/ ring
lemma Bf_r (n m M) (c : ℕ → ℝ) (u : ℕ → ℕ → ℝ) (v) : Bf n M v (fun i => ∑ a ∈ range m, c a*u a i) = ∑ a ∈ range m, c a*Bf n M v (u a) := by
  simp only [Bf,sum_mul,mul_sum]; rw [sum_comm_cycle]; congr! 3; /-> a✝² : x✝² ∈ range m;  a✝¹ : x✝¹ ∈ range n;  a✝ : x✝ ∈ range n  ⊢ v x✝¹ * M x✝¹ x✝ * (c x✝² * u x✝² x✝) = c x✝² * (v x✝¹ * M x✝¹ x✝ * u x✝² x✝) -/ ring
lemma Bf_c (n m M) (c d : ℕ → ℝ) (u : ℕ → ℕ → ℝ) : Bf n M (fun i => ∑ a ∈ range m, c a*u a i) (fun i => ∑ a ∈ range m, d a*u a i) = Bf m (fun a b => Bf n M (u a) (u b)) c d := by
  rw [Bf_l]; simp only [Bf_r,mul_sum]; rw [Bf]; congr! 2; /-> a✝¹ : x✝¹ ∈ range m;  a✝ : x✝ ∈ range m  ⊢ c x✝¹ * (d x✝ * Bf n M (u x✝¹) (u x✝)) = c x✝¹ * Bf n M (u x✝¹) (u x✝) * d x✝ -/ ring
lemma ov_s (a b A B) : ov a b (dd A B)=ov b a (dd B A) := by rw [ov,ov,dd_c,add_comm a,mul_comm a]
lemma hS_s (i j) : hS i j=hS j i := ov_s _ _ (pt (hb i)) (pt (hb j))
lemma orth (p : ∀ c<28, 0<hN c) {a b} (ha : a<28) (h : b<28) : Bf hn hS (hC a) (hC b)=dl a b := by
  have s := Bf_s (n := 28) (M := hM) fun i j => Bf_s hS_s (hc i) (hc j)
  --> s : ∀ (u v : ℕ → ℝ), Bf 28 hM u v = Bf 28 hM v u
  have N (c) : Bf 28 hM (hT c) (hT c)=hN c := rfl
  have O (a) : a<28 → ∀ b<a, Bf 28 hM (hT a) (hT b)=0 := by
    induction a using Nat.strong_induction_on with | _ a ih =>
    --> ih : ∀ m < a, m < 28 → ∀ b < m, Bf 28 hM (hT m) (hT b) = 0
    intro ha b hb
    --> h : b✝ < 28;  ha : a < 28;  hb : b < a
    let k (c) := (∑ d ∈ range 28, hM a d*hT c d)/hN c
    have e (i) : hT a i=dl a i-∑ c ∈ range a, k c*hT c i := by rw [hT]; congr 1; /-> ⊢ (if a = i then 1.0 else 0.0) = dl a i -/ norm_num [dl]
    have : Bf 28 hM (hT a) (hT b)=∑ d ∈ range 28, hM a d*hT b d-Bf 28 hM (fun i => ∑ c ∈ range a, k c*hT c i) (hT b) := by
      simp only [Bf,e,sub_mul,sum_sub_distrib]; congr 1; /-> ⊢ ∑ x ∈ range 28, ∑ x_1 ∈ range 28, dl a x * hM x x_1 * hT b x_1 = ∑ d ∈ range 28, hM a d * hT b d -/ simp [dl,ha]
    rw [this,Bf_l,sum_eq_single_of_mem b (mem_range.2 hb),N]
    --> ⊢ ∑ d ∈ range 28, hM a d * hT b d - k b * hN b = 0
    · simp [k,(p b (by omega)).ne']
    --> ⊢ ∀ b_1 ∈ range a, b_1 ≠ b → k b_1 * Bf 28 hM (hT b_1) (hT b) = 0
    intro c hc ne; rcases ne.lt_or_gt with l|l
    --> c : ℕ;  hc : c ∈ range a;  ne : c ≠ b;  l : c < b  ⊢ k c * Bf 28 hM (hT c) (hT b) = 0
    · rw [s,ih b hb (by omega) c l,mul_zero]
    --> c : ℕ;  hc : c ∈ range a;  ne : c ≠ b;  l : b < c  ⊢ k c * Bf 28 hM (hT c) (hT b) = 0
    · rw [mem_range] at hc; /-> hc : c < a -/ rw [ih c hc (by omega) b l,mul_zero]
  have : Bf hn hS (hC a) (hC b)=Bf 28 hM (hT a) (hT b)/(√(hN a)*√(hN b)) := by
    rw [← show _=Bf 28 hM (hT a) (hT b) from Bf_c hn 28 hS (hT a) (hT b) hc,Bf,Bf,sum_div]; congr! 1; rw [sum_div]; congr! 1; unfold hC; /-> a✝¹ : x✝¹ ∈ range hn;  a✝ : x✝ ∈ range hn  ⊢ (∑ b ∈ range 28, hT a b * hc b x✝¹) / √(hN a) * hS x✝¹ x✝ * ((∑ b_1 ∈ range 28, hT b b_1 * hc b_1 x✝) / √(hN b)) = ((∑ a_1 ∈ range 28, hT a a_1 * hc a_1 x✝¹) * hS x✝¹ x✝ * ∑ a ∈ range 28, hT b a * hc a x✝) / (√(hN a) * √(hN b)) -/ ring
  rw [this,dl]; rcases lt_trichotomy a b with l|rfl|l
  --> l : a < b  ⊢ Bf 28 hM (hT a) (hT b) / (√(hN a) * √(hN b)) = if a = b then 1 else 0
  · simp [s (hT a),O b h a l,l.ne]
  --> h : a < 28;  this : Bf hn hS (hC a) (hC a) = Bf 28 hM (hT a) (hT a) / (√(hN a) * √(hN a))
  --> ⊢ Bf 28 hM (hT a) (hT a) / (√(hN a) * √(hN a)) = if a = a then 1 else 0
  · simp [N,Real.mul_self_sqrt (p a h).le,(p a h).ne']
  --> l : b < a  ⊢ Bf 28 hM (hT a) (hT b) / (√(hN a) * √(hN b)) = if a = b then 1 else 0
  · simp [O a ha b l,l.ne']
lemma s56 (f : ℕ → ℝ) : ∑ i : Fin 56, f i = ∑ a ∈ range 28, (f a+f (28+a)) := by rw [← sum_range,sum_add_distrib,← sum_range_add]
lemma hf (p : ∀ i<hn, 0<hb i 3) (q : ∀ c<28, 0<hN c) {E : ℝ} (L : ∀ ψ : Cf 56 → ℝ, St ψ → E ≤ ∫ X, ed 1 ψ X) :
    E ≤ 2*(∑ i ∈ range hn, ∑ j ∈ range hn, hD i j*hH i j)+(∑ i ∈ range hn, ∑ k ∈ range (i+1), tw i k*∑ j ∈ range (i+1), tw i j*∑ l ∈ range (k+1), tw k l*hF i j k l)/2+Enn 1 := by
  let g (i) := gs (hb i 3) (pt (hb i))
  let φ (a) := GS hn (hC a) (hb · 3) fun i => pt (hb i)
  have N (a) : Nice (φ a) := GS_n p _ _
  have P {i} (h : i ∈ range hn) := p i (mem_range.1 h)
  --> P : ∀ {i : ℕ}, i ∈ range hn → 0 < hb i 3
  have w {i j} (a : i ∈ range hn) (b : j ∈ range hn) : 0<hw i j := one_div_pos.2 (add_pos (P a) (P b))
  have G {i j} (a : i ∈ range hn) (b : j ∈ range hn) (x) : g i x*g j x=hS i j*ht (hw i j) (dd x (pt (hP i j))) := by
    rw [gs_mul (P a) (P b),ht_gs (add_pos (P a) (P b)),← mul_assoc]; /-> ⊢ exp (-(hb i 3 * hb j 3 / (hb i 3 + hb j 3) * dd (pt (hb i)) (pt (hb j)))) * p32 (π / (hb i 3 + hb j 3)) * ht (1 / (hb i 3 + hb j 3)) (dd x (mid (hb i 3) (hb j 3) (pt (hb i)) (pt (hb j)))) = … -/ rfl
  have G1 {i j} (a : i ∈ range hn) (b : j ∈ range hn) (y) : HI (fun x => 1/‖x-y‖*(g i x*g j x)) (hS i j*Ker (hw i j) (dd (pt (hP i j)) y)) :=
    ((conv1 (w a b) _ y).c _).ff fun x => by rw [G a b]; /-> i j : ℕ;  a : i ∈ range hn;  b : j ∈ range hn;  y x : Space  ⊢ 1 / ‖x - y‖ * (hS i j * ht (hw i j) (dd x (pt (hP i j)))) = hS i j * (1 / ‖x - y‖ * ht (hw i j) (dd x (pt (hP i j)))) -/ ring
  have Ve (i j k l) : hV i j k l=hS i j*hS k l*kr (hw i j+hw k l) (dd (pt (hP i j)) (pt (hP k l))) := rfl
  have V1 (i j k l) : hV i j k l=hV k l i j := by rw [Ve,Ve,dd_c,add_comm,mul_comm (hS i j)]
  have V2 (i j k l) : hV i j k l=hV j i k l := by
    rw [Ve,Ve,hS_s i,show hw i j=hw j i by simp only [hw,add_comm],show hP i j=hP j i by funext d; /-> d : ℕ  ⊢ hP i j d = hP j i d -/ simp only [hP,add_comm]]
  have V3 (i j k l) : hV i j k l=hV i j l k := by rw [V1,V2,V1]
  let V (a b c d) := Bf hn (fun i j => Bf hn (hV i j) (hC c) (hC d)) (hC a) (hC b)
  have HV (a b c d) : HI (fun y => (∫ x, 1/‖x-y‖*(φ a x*φ b x))*(φ c y*φ d y)) (V a b c d) := by
    have A (y) : ∫ x, 1/‖x-y‖*(φ a x*φ b x) = _ := (HM.bil (range hn) (hC a) (hC b) fun i hi j hj => G1 hi hj y).e
    --> A : ∀ (y : Space), ∫ (x : Space), 1 / ‖x - y‖ * (φ a x * φ b x) = ∑ i ∈ range hn, ∑ j ∈ range hn, hC a i * (hS i j * Ker (hw i j) (dd (pt (hP i j)) y)) * hC b j
    have B {i j} (hi : i ∈ range hn) (hj : j ∈ range hn) : HI (fun y => hS i j*Ker (hw i j) (dd (pt (hP i j)) y)*(φ c y*φ d y)) (Bf hn (hV i j) (hC c) (hC d)) :=
      HM.bil _ _ _ (f := g) (g := g) fun k hk l hl => ((conv2 (w hk hl) (w hi hj) (pt (hP k l)) (pt (hP i j))).c (hS k l*hS i j)).eq (fun y => by rw [G hk hl,dd_c]; ring) (by rw [V1,Ve,kr_e (add_pos (w hk hl) (w hi hj))])
    refine (HM.sum (range hn) fun i hi => HM.sum (range hn) fun j hj => (B hi hj).c (hC a i*hC b j)).eq (fun y => ?_) ?_
    --> y : Space
    --> ⊢ … = ∑ i ∈ range hn, ∑ i_1 ∈ range hn, hC a i * hC b i_1 * (hS i i_1 * Ker (hw i i_1) (dd (pt (hP i i_1)) y) * (φ c y * φ d y))
    · simp only [A,sum_mul]; congr! 2; /-> a✝¹ : x✝¹ ∈ range hn;  a✝ : x✝ ∈ range hn  ⊢ hC a x✝¹ * (hS x✝¹ x✝ * Ker (hw x✝¹ x✝) (dd (pt (hP x✝¹ x✝)) y)) * hC b x✝ * (φ c y * φ d y) = hC a x✝¹ * hC b x✝ * (hS x✝¹ x✝ * Ker (hw x✝¹ x✝) (dd (pt (hP x✝¹ x✝)) y) * (φ c y * φ d y)) -/ ring
    --> ⊢ V a b c d = ∑ i ∈ range hn, ∑ i_1 ∈ range hn, hC a i * hC b i_1 * Bf hn (hV i i_1) (hC c) (hC d)
    · simp only [V]; rw [Bf]; congr! 2; /-> a✝¹ : x✝¹ ∈ range hn;  a✝ : x✝ ∈ range hn  ⊢ hC a x✝¹ * Bf hn (hV x✝¹ x✝) (hC c) (hC d) * hC b x✝ = hC a x✝¹ * hC b x✝ * Bf hn (hV x✝¹ x✝) (hC c) (hC d) -/ ring
  have H1 (a) : 1/2*(∫ x, gr (φ a) (φ a) x)-∫ x, Vn 1 x*(φ a x*φ a x)=Bf hn hH (hC a) (hC a) := by
    have A := HM.bi (range hn) (hC a) (hC a) fun i hi j hj => oo_i (P hi) (P hj) (pt (hb i)) (pt (hb j)) 0 1 1 0
    --> A : HM volume (fun x => (∑ i ∈ range hn, hC a i * op 0 1 (hb i 3) (pt (hb i)) x) * ∑ i ∈ range hn, hC a i * op 1 0 (hb i 3) (pt (hb i)) x) (∑ i ∈ range hn, ∑ j ∈ range hn, hC a i * oo (hb i 3) (hb j 3) (dd (pt (hb i)) (pt (hb j))) 0 1 1 0 * hC a j)
    simp only [op01] at A
    --> A : HM volume (fun x => (∑ x_1 ∈ range hn, hC a x_1 * gs (hb x_1 3) (pt (hb x_1)) x) * …) …
    have B : ∫ x, gr (φ a) (φ a) x=_ := (((gr_GS (N a) p (hC a) fun i => pt (hb i)).add A).ff fun x => (sub_add_cancel _ _).symm).e
    --> B : ∫ (x : Space), gr (φ a) (φ a) x = 0 + ∑ i ∈ range hn, ∑ j ∈ range hn, hC a i * oo (hb i 3) (hb j 3) (dd (pt (hb i)) (pt (hb j))) 0 1 1 0 * hC a j
    have C : ∫ x, Vn 1 x*(φ a x*φ a x)=_ := (HM.bil (range hn) (hC a) (hC a) (f := g) (g := g) fun i hi j hj => (HM.sum (range 15) fun A _ => (G1 hi hj (pt (RR A))).c (ZZ 1 A)).ff fun x => by simp only [Vn,sum_mul,mul_assoc]).e
    --> C : ∫ (x : Space), Vn 1 x * (φ a x * φ a x) = ∑ i ∈ range hn, ∑ j ∈ range hn, (hC a i * ∑ i_1 ∈ range 15, ZZ 1 i_1 * (hS i j * Ker (hw i j) (dd (pt (hP i j)) (pt (RR i_1))))) * hC a j
    rw [B,C,zero_add,mul_sum,← sum_sub_distrib]; refine sum_congr rfl fun i hi => ?_
    --> i : ℕ;  hi : i ∈ range hn
    --> ⊢ 1 / 2 * ∑ j ∈ range hn, hC a i * oo (hb i 3) (hb j 3) (dd (pt (hb i)) (pt (hb j))) 0 1 1 0 * hC a j - ∑ j ∈ range hn, (hC a i * ∑ i_1 ∈ range 15, ZZ 1 i_1 * (hS i j * Ker (hw i j) (dd (pt (hP i j)) (pt (RR i_1))))) * hC a j = ∑ j ∈ range hn, hC a i * hH i j * hC a j
    rw [mul_sum,← sum_sub_distrib]; refine sum_congr rfl fun j hj => ?_
    --> j : ℕ;  hj : j ∈ range hn  ⊢ 1 / 2 * (… * hC a j) - … = hC a i * hH i j * hC a j
    rw [show hH i j=oo (hb i 3) (hb j 3) (dd (pt (hb i)) (pt (hb j))) 0 1 1 0/2-∑ A ∈ range 15, ZZ 1 A*(hS i j*kr (hw i j) (dd (pt (hP i j)) (pt (RR A)))) from rfl]
    --> ⊢ … = hC a i * (oo (hb i 3) (hb j 3) (dd (pt (hb i)) (pt (hb j))) 0 1 1 0 / 2 - ∑ A ∈ range 15, ZZ 1 A * (hS i j * kr (hw i j) (dd (pt (hP i j)) (pt (RR A))))) * hC a j
    simp only [kr_e (w hi hj)]; /-> ⊢ … = hC a i * (… - ∑ i_1 ∈ range 15, ZZ 1 i_1 * (hS i j * Ker (hw i j) (dd (pt (hP i j)) (pt (RR i_1))))) * hC a j -/ ring
  have S4 (s t : Finset ℕ) (f : ℕ → ℕ → ℕ → ℕ → ℝ) : ∑ i ∈ s, ∑ j ∈ s, ∑ k ∈ t, ∑ l ∈ t, f i j k l=∑ k ∈ t, ∑ l ∈ t, ∑ i ∈ s, ∑ j ∈ s, f i j k l := by
    rw [sum_comm_cycle]; congr! 1; /-> x✝ : ℕ;  a✝ : x✝ ∈ t  ⊢ ∑ x ∈ s, ∑ y ∈ s, ∑ l ∈ t, f x y x✝ l = ∑ l ∈ t, ∑ i ∈ s, ∑ j ∈ s, f i j x✝ l -/ rw [sum_comm_cycle]
  refine (slater L (fun i => φ (i.val%28)) (fun i => by simp only [φ]; unfold GS; fun_prop) (fun _ => N _) (fun i j s => ?_) _ (fun a b c d => HV _ _ _ _) (fun a b c d => ?_)).trans_eq ?_
  --> i j : Fin (55 + 1);  s : sp i = sp j  ⊢ HI (fun x => φ (↑i % 28) x * φ (↑j % 28) x) (dl i j)
  · refine (HM.bi (range hn) _ _ fun i hi j hj => gg_i (P hi) (P hj) _ _).eq (fun _ => rfl) ((orth q (a := i%28) (b := j%28) (by omega) (by omega)).trans ?_).symm
    --> ⊢ dl (↑i % 28) (↑j % 28) = dl i j
    simp [sp] at s; /-> s : ↑i < 28 ↔ ↑j < 28 -/ exact if_congr (by omega) rfl rfl
  --> a b c d : Fin (55 + 1)
  --> ⊢ V (↑a % 28) (↑b % 28) (↑c % 28) (↑d % 28) = V (↑c % 28) (↑d % 28) (↑a % 28) (↑b % 28)
  · simp only [V,Bf,mul_sum,sum_mul]; rw [S4]; congr! 4; rw [V1]; /-> x✝³ : ℕ;  a✝³ : x✝³ ∈ range hn;  x✝² : ℕ;  a✝² : x✝² ∈ range hn;  x✝¹ : ℕ;  a✝¹ : x✝¹ ∈ range hn;  x✝ : ℕ;  a✝ : x✝ ∈ range hn  ⊢ hC (↑a % 28) x✝¹ * (hC (↑c % 28) x✝³ * hV x✝³ x✝² x✝¹ x✝ * hC (↑d % 28) x✝²) * hC (↑b % 28) x✝ = hC (↑c % 28) x✝³ * (hC (↑a % 28) x✝¹ * hV x✝³ x✝² x✝¹ x✝ * hC (↑b % 28) x✝) * hC (↑d % 28) x✝² -/ ring
  --> ⊢ ∑ i, ((1 / 2 * ∫ (x : Space), gr (φ (↑i % 28)) (φ (↑i % 28)) x) - ∫ (x : Space), Vn 1 x * (φ (↑i % 28) x * φ (↑i % 28) x)) + (∑ i, ∑ j, (V (↑i % 28) (↑i % 28) (↑j % 28) (↑j % 28) - dl (sp i) (sp j) * V (↑i % 28) (↑j % 28) (↑j % 28) (↑i % 28))) / 2 + Enn 1 = …
  congr 2
  --> ⊢ ∑ i, ((1 / 2 * ∫ (x : Space), gr (φ (↑i % 28)) (φ (↑i % 28)) x) - ∫ (x : Space), Vn 1 x * (φ (↑i % 28) x * φ (↑i % 28) x)) = 2 * ∑ i ∈ range hn, ∑ j ∈ range hn, hD i j * hH i j
  · simp only [H1]; rw [s56 fun a => Bf hn hH (hC (a%28)) (hC (a%28))]
    --> ⊢ ∑ a ∈ range 28, (Bf hn hH (hC (a % 28)) (hC (a % 28)) + Bf hn hH (hC ((28 + a) % 28)) (hC ((28 + a) % 28))) = …
    simp only [hD,sum_mul]; rw [sum_comm_cycle,mul_sum]; refine sum_congr rfl fun a ha => ?_
    --> a : ℕ;  ha : a ∈ range 28  ⊢ … + … = 2 * ∑ x ∈ range hn, ∑ y ∈ range hn, hC a x * hC a y * hH x y
    rw [Nat.add_mod_left,Nat.mod_eq_of_lt (mem_range.1 ha),← two_mul,Bf]; congr! 3; /-> a✝¹ : x✝¹ ∈ range hn;  a✝ : x✝ ∈ range hn  ⊢ hC a x✝¹ * hH x✝¹ x✝ * hC a x✝ = hC a x✝¹ * hC a x✝ * hH x✝¹ x✝ -/ ring
  --> ⊢ (∑ i, ∑ j, (V (↑i % 28) (↑i % 28) (↑j % 28) (↑j % 28) - dl (sp i) (sp j) * V (↑i % 28) (↑j % 28) (↑j % 28) (↑i % 28))) / 2 = (∑ i ∈ range hn, ∑ k ∈ range (i + 1), tw i k * ∑ j ∈ range (i + 1), tw i j * ∑ l ∈ range (k + 1), tw k l * hF i j k l) / 2
  congr 1
  --> ⊢ ∑ i, … = ∑ i ∈ range hn, …
  have Ds (i j) : hD i j=hD j i := by simp only [hD,mul_comm]
  have F1 (i j k l) : hF i j k l=hF k l i j := by unfold hF; rw [V1,Ds i k,Ds j l,Ds i l,Ds j k]; /-> ⊢ (4 * hD i j * hD k l - hD k i * hD l j - hD l i * hD k j) * hV k l i j = (4 * hD k l * hD i j - hD k i * hD l j - hD k j * hD l i) * hV k l i j -/ ring
  have F2 (i j k l) : hF i j k l=hF j i k l := by unfold hF; rw [V2,Ds i j]; /-> ⊢ (4 * hD j i * hD k l - hD i k * hD j l - hD i l * hD j k) * hV j i k l = (4 * hD j i * hD k l - hD j k * hD i l - hD j l * hD i k) * hV j i k l -/ ring
  have F3 (i j k l) : hF i j k l=hF i j l k := by rw [F1,F2,F1]
  trans ∑ a ∈ range 28, ∑ b ∈ range 28, (4*V a a b b-V a b a b-V a b b a)
  --> ⊢ … = ∑ a ∈ range 28, ∑ b ∈ range 28, (4 * V a a b b - V a b a b - V a b b a)
  · let f (i j : ℕ) := V (i%28) (i%28) (j%28) (j%28)-dl (decide (i<28)) (decide (j<28))*V (i%28) (j%28) (j%28) (i%28)
    refine (s56 fun i => ∑ j : Fin 56, f i j).trans (sum_congr rfl fun a ha => ?_)
    --> a : ℕ;  ha : a ∈ range 28
    --> ⊢ ∑ j, f a ↑j + ∑ j, f (28 + a) ↑j = ∑ b ∈ range 28, (4 * V a a b b - V a b a b - V a b b a)
    rw [s56 (f _),s56 (f _),← sum_add_distrib]; refine sum_congr rfl fun b hb => ?_
    --> b : ℕ;  hb : b ∈ range 28
    --> ⊢ f a b + f a (28 + b) + (f (28 + a) b + f (28 + a) (28 + b)) = 4 * V a a b b - V a b a b - V a b b a
    rw [mem_range] at ha hb
    --> ha : a < 28;  hb : b < 28
    have : V a b a b=V a b b a := by simp only [V,Bf_s (V3 _ _) (hC a) (hC b)]
    simp [f,dl,ha,hb,Nat.mod_eq_of_lt,this]; /-> ⊢ V a a b b - V a b b a + V a a b b + (V a a b b + (V a a b b - V a b b a)) = 4 * V a a b b - V a b b a - V a b b a -/ ring
  --> ⊢ ∑ a ∈ range 28, ∑ b ∈ range 28, (4 * V a a b b - V a b a b - V a b b a) = …
  trans ∑ i ∈ range hn, ∑ j ∈ range hn, ∑ k ∈ range hn, ∑ l ∈ range hn, hF i j k l
  --> ⊢ … = ∑ i ∈ range hn, ∑ j ∈ range hn, ∑ k ∈ range hn, ∑ l ∈ range hn, hF i j k l
  · simp only [V,Bf,mul_sum,sum_mul,← sum_sub_distrib]; rw [S4]; congr! 2; rw [S4]; congr! 2
    --> x✝³ : ℕ;  a✝³ : x✝³ ∈ range hn;  x✝² : ℕ;  a✝² : x✝² ∈ range hn;  x✝¹ : ℕ;  a✝¹ : x✝¹ ∈ range hn
    --> x✝ : ℕ;  a✝ : x✝ ∈ range hn
    --> ⊢ ∑ i ∈ range 28, ∑ j ∈ range 28, (4 * (hC i x✝³ * (hC j x✝¹ * hV x✝³ x✝² x✝¹ x✝ * hC j x✝) * hC i x✝²) - hC i x✝³ * (hC i x✝¹ * hV x✝³ x✝² x✝¹ x✝ * hC j x✝) * hC j x✝² - hC i x✝³ * (hC j x✝¹ * hV x✝³ x✝² x✝¹ x✝ * hC i x✝) * hC j x✝²) = hF x✝³ x✝² x✝¹ x✝
    simp only [hF,hD,mul_assoc (4:ℝ),sum_mul_sum]; simp only [mul_sum,sum_mul,← sum_sub_distrib]; congr! 2; ring
  --> ⊢ ∑ i ∈ range hn, ∑ j ∈ range hn, ∑ k ∈ range hn, ∑ l ∈ range hn, hF i j k l = …
  rw [tri hn fun i j => by simp only [F2 i j]]
  --> ⊢ ∑ i ∈ range hn, ∑ j ∈ range (i + 1), tw i j * … = …
  simp only [tri hn (F3 _ _)]
  --> ⊢ ∑ x ∈ range hn, ∑ x_1 ∈ range (x + 1), tw x x_1 * ∑ i ∈ range hn, ∑ j ∈ range (i + 1), tw i j * hF x x_1 i j = …
  rw [← tri hn (f := fun i k => ∑ j ∈ range (i+1), tw i j*∑ l ∈ range (k+1), tw k l*hF i j k l) fun i k => by simp only [mul_sum]; rw [sum_comm]; congr! 2; rw [F1]; /-> i k x✝¹ : ℕ;  a✝¹ : x✝¹ ∈ range (k + 1);  x✝ : ℕ;  a✝ : x✝ ∈ range (i + 1)  ⊢ tw i x✝ * (tw k x✝¹ * hF k x✝¹ i x✝) = tw k x✝¹ * (tw i x✝ * hF k x✝¹ i x✝) -/ ring]
  --> ⊢ … = ∑ i ∈ range hn, ∑ j ∈ range hn, ∑ j_1 ∈ range (i + 1), tw i j_1 * ∑ l ∈ range (j + 1), tw j l * hF i j_1 j l
  congr! 1; simp only [mul_sum]; /-> x✝ : ℕ;  a✝ : x✝ ∈ range hn  ⊢ ∑ x ∈ range (x✝ + 1), ∑ x_1 ∈ range hn, ∑ i ∈ range (x_1 + 1), tw x✝ x * (tw x_1 i * hF x✝ x x_1 i) = ∑ x ∈ range hn, ∑ x_1 ∈ range (x✝ + 1), ∑ i ∈ range (x + 1), tw x✝ x_1 * (tw x i * hF x✝ x_1 x i) -/ rw [sum_comm]
def TB (n : ℕ) (M : ℕ → ℕ → ℝ) (x : ℕ → ℝ) := ∑ i ∈ range n, x i*∑ k ∈ range (i+1), M i k*x k
lemma Bf_p (m n : ℕ) (A B : ℕ → ℕ → ℝ) (y) : Bf m (fun j l => ∑ i ∈ range n, A l i*B j i) y y=∑ i ∈ range n, (∑ j ∈ range m, y j*A j i)*∑ j ∈ range m, y j*B j i := by
  simp only [Bf,mul_sum,sum_mul]; rw [sum_comm_cycle]; congr! 3; /-> a✝² : x✝² ∈ range n;  a✝¹ : x✝¹ ∈ range m;  a✝ : x✝ ∈ range m  ⊢ y x✝¹ * (A x✝ x✝² * B x✝¹ x✝²) * y x✝ = y x✝ * A x✝ x✝² * (y x✝¹ * B x✝¹ x✝²) -/ ring
lemma Bf_t (m n : ℕ) (C M : ℕ → ℕ → ℝ) (y) : Bf m (fun j l => ∑ i ∈ range n, C l i*∑ k ∈ range (i+1), M i k*C j k) y y=TB n M fun i => ∑ j ∈ range m, y j*C j i := by
  rw [Bf_p,TB]; congr! 2; simp only [mul_sum]; rw [sum_comm]; congr! 2; /-> a✝² : x✝² ∈ range n;  a✝¹ : x✝¹ ∈ range (x✝² + 1);  a✝ : x✝ ∈ range m  ⊢ y x✝ * (M x✝² x✝¹ * C x✝ x✝¹) = M x✝² x✝¹ * (y x✝ * C x✝ x✝¹) -/ ring
lemma Bf_T {n : ℕ} {M N : ℕ → ℕ → ℝ} (s : ∀ i j, M i j=M j i) (e : ∀ i < n, ∀ j ≤ i, N i j=tw i j*M i j) (x) : Bf n M x x=TB n N x := by
  rw [Bf,tri n fun i j => by rw [s]; ring]; refine sum_congr rfl fun i hi => ?_
  --> i : ℕ;  hi : i ∈ range n
  --> ⊢ ∑ j ∈ range (i + 1), tw i j * (x i * M i j * x j) = x i * ∑ k ∈ range (i + 1), N i k * x k
  rw [mul_sum]; refine sum_congr rfl fun j hj => ?_
  --> j : ℕ;  hj : j ∈ range (i + 1)  ⊢ tw i j * (x i * M i j * x j) = x i * (N i j * x j)
  rw [e i (mem_range.1 hi) j (mem_range_succ_iff.1 hj)]; /-> ⊢ tw i j * (x i * M i j * x j) = x i * (tw i j * M i j * x j) -/ ring
lemma Bf_e {n : ℕ} {M N G : ℕ → ℕ → ℝ} {r : ℕ → ℝ} (s : ∀ i j, M i j=M j i) (e : ∀ i < n, ∀ j ≤ i, |M i j-N i j| ≤ r i ∧ |M i j-N i j| ≤ r j)
    (g : ∀ i j, j ≤ i → G i j=tw i j*N i j+if j=i then n*r i else 0) (x) : Bf n M x x ≤ TB n G x := by
  rw [← Bf_T (M := fun i j => N (max i j) (min i j)+if j=i then n*r i else 0) (N := G) (fun i j => by rw [max_comm,min_comm]; grind) fun i _ j h => by rw [g i j h,max_eq_left h,min_eq_right h]; /-> i : ℕ;  x✝ : i < n;  j : ℕ;  h : j ≤ i  ⊢ (tw i j * N i j + if j = i then ↑n * r i else 0) = tw i j * (N i j + if j = i then ↑n * r i else 0) -/ by_cases e : j=i <;> simp [e,tw]]
  --> ⊢ Bf n M x x ≤ Bf n (fun i j => N (max i j) (min i j) + if j = i then ↑n * r i else 0) x x
  have : Bf n M x x ≤ ∑ i ∈ range n, ∑ j ∈ range n, (x i*N (max i j) (min i j)*x j+x i^2*r i/2+x j^2*r j/2) := by
    refine sum_le_sum fun i hi => sum_le_sum fun j hj => ?_
    --> i : ℕ;  hi : i ∈ range n;  j : ℕ;  hj : j ∈ range n
    --> ⊢ x i * M i j * x j ≤ x i * N (max i j) (min i j) * x j + x i ^ 2 * r i / 2 + x j ^ 2 * r j / 2
    obtain ⟨a,b⟩ : |M i j-N (max i j) (min i j)| ≤ r i ∧ |M i j-N (max i j) (min i j)| ≤ r j := by
      rcases le_total i j with h|h
      --> h : i ≤ j
      · rw [max_eq_right h,min_eq_left h,s]; /-> ⊢ |M j i - N j i| ≤ r i ∧ |M j i - N j i| ≤ r j -/ exact (e j (mem_range.1 hj) i h).symm
      --> h : j ≤ i
      · rw [max_eq_left h,min_eq_right h]; /-> ⊢ |M i j - N i j| ≤ r i ∧ |M i j - N i j| ≤ r j -/ exact e i (mem_range.1 hi) j h
    linear_combination x i^2/2*a+x j^2/2*b+(x i+x j)^2/4*le_abs_self (M i j-N (max i j) (min i j))+(x i-x j)^2/4*neg_le_abs (M i j-N (max i j) (min i j))
  refine this.trans_eq ?_
  --> ⊢ ∑ i ∈ range n, ∑ j ∈ range n, (x i * N (max i j) (min i j) * x j + x i ^ 2 * r i / 2 + x j ^ 2 * r j / 2) = …
  simp only [Bf,mul_add,add_mul,sum_add_distrib,add_assoc]; congr 1
  --> ⊢ ∑ x_1 ∈ range n, ∑ x_2 ∈ range n, x x_1 ^ 2 * r x_1 / 2 + ∑ x_1 ∈ range n, ∑ x_2 ∈ range n, x x_2 ^ 2 * r x_2 / 2 = ∑ x_1 ∈ range n, ∑ x_2 ∈ range n, (x x_1 * if x_2 = x_1 then ↑n * r x_1 else 0) * x x_2
  rw [sum_comm (f := fun i j => x j^2*r j/2),← sum_add_distrib]; refine sum_congr rfl fun i hi => ?_
  --> i : ℕ;  hi : i ∈ range n
  --> ⊢ ∑ x_1 ∈ range n, x i ^ 2 * r i / 2 + ∑ x_1 ∈ range n, x i ^ 2 * r i / 2 = ∑ x_1 ∈ range n, (x i * if x_1 = i then ↑n * r i else 0) * x x_1
  simp [mem_range.1 hi]; /-> ⊢ ↑n * (x i ^ 2 * r i / 2) + ↑n * (x i ^ 2 * r i / 2) = x i * (↑n * r i) * x i -/ ring
lemma oo_s (a b A B u v) : oo a b (dd A B) 0 1 u v=oo b a (dd B A) 0 1 u v := by simp only [oo]; rw [ov_s,dd_c A,add_comm a,mul_comm a]
lemma Um_i {n : ℕ} {a : ℕ → ℝ} (h : ∀ k < n, 0 < a k) (c X) {p q : ℝ} (hp : 0 < p) (hq : 0 < q) (P Q u v) :
    HI (fun x => GS n c a X x*(gs p P x*op u v q Q x)) (∑ k ∈ range n, c k*exp (-(a k*p/(a k+p)*dd (X k) P))*o1 (a k+p) q (dd (mid (a k) p (X k) P) Q) u v) := by
  simp only [GS,sum_mul]; refine HM.sum _ fun k hk => ?_
  --> k : ℕ;  hk : k ∈ range n
  --> ⊢ HM volume (fun x => c k * gs (a k) (X k) x * (gs p P x * op u v q Q x)) (… * …)
  have z := h k (mem_range.1 hk)
  --> z : 0 < a k
  refine ((oo_i (add_pos z hp) hq (mid (a k) p (X k) P) Q 0 1 u v).c _).eq (fun x => ?_) (by congr 1; simp [o1,oo,ov]) (a := (c k*exp (-(a k*p/(a k+p)*dd (X k) P)))*_)
  --> x : Space  ⊢ … = … * (op 0 1 (a k + p) (mid (a k) p (X k) P) x * op u v q Q x)
  rw [op01]; /-> ⊢ … = … * (gs (a k + p) (mid (a k) p (X k) P) x * op u v q Q x) -/ linear_combination c k*op u v q Q x*gs_mul z hp (X k) P x
def ue (a b c : ℝ) (A B C : Space) := a*(b*dd A B+c*dd A C)+b*c*dd B C/2
lemma four {a b c d : ℝ} (ha : 0 < a) (hb : 0 < b) (hc : 0 < c) (hd : 0 < d) (A B C D) :
    HI (fun x => gs a A x*gs b B x*(gs c C x*gs d D x)) (exp (-((a*b*dd A B+ue a c d A C D+ue b c d B C D)/(a+b+c+d)))*p32 (π/(a+b+c+d))) := by
  refine ((gg_i (add_pos ha hb) (add_pos hc hd) (mid a b A B) (mid c d C D)).c (exp (-(a*b/(a+b)*dd A B))*exp (-(c*d/(c+d)*dd C D)))).eq (fun x => by rw [gs_mul ha hb,gs_mul hc hd]; ring) ?_
  --> ⊢ … * p32 (π / (a + b + c + d)) = exp (-(a * b / (a + b) * dd A B)) * exp (-(c * d / (c + d) * dd C D)) * ov (a + b) (c + d) (dd (mid a b A B) (mid c d C D))
  rw [ov,← mul_assoc,← Real.exp_add,← Real.exp_add,← add_assoc (a+b),PI]; congr 2
  --> ⊢ -… = -(a * b / (a + b) * dd A B) + -(c * d / (c + d) * dd C D) + -((a + b) * (c + d) / (a + b + c + d) * dd (mid a b A B) (mid c d C D))
  simp [ue,dd,mid]; field_simp; ring
lemma UU_i {n : ℕ} {a : ℕ → ℝ} (h : ∀ k < n, 0 < a k) (c X) {p q : ℝ} (hp : 0 < p) (hq : 0 < q) (P Q) {r : ℝ} (r0 : 0 < r) (r1 : r ≤ p+q) :
    |(∫ x, gs p P x*gs q Q x*(GS n c a X x*GS n c a X x))-∑ k ∈ range n, c k*∑ l ∈ range (k+1), tw k l*(c l*cut (p+q+a k+a l) (p*q*dd P Q+ue p (a k) (a l) P (X k) (X l)+ue q (a k) (a l) Q (X k) (X l)))| ≤ sqr (∑ k ∈ range n, |c k|)*(exp (-44)*p32 (π/r)) := by
  unfold GS
  --> ⊢ |(∫ (x : Space), gs p P x * gs q Q x * ((∑ k ∈ range n, c k * gs (a k) (X k) x) * ∑ k ∈ range n, c k * gs (a k) (X k) x)) - …| ≤ …
  rw [(HM.bil (range n) c c fun k hk l hl => four hp hq (h k (mem_range.1 hk)) (h l (mem_range.1 hl)) P Q (X k) (X l)).e]
  --> ⊢ |∑ i ∈ range n, ∑ j ∈ range n, c i * (exp (-((p * q * dd P Q + ue p (a i) (a j) P (X i) (X j) + ue q (a i) (a j) Q (X i) (X j)) / (p + q + a i + a j))) * p32 (π / (p + q + a i + a j))) * c j - …| ≤ …
  simp only [mul_sum,mul_left_comm (c _) (tw _ _)]
  --> ⊢ |… - ∑ x ∈ range n, ∑ x_1 ∈ range (x + 1), tw x x_1 * (c x * (c x_1 * cut (p + q + a x + a x_1) (p * q * dd P Q + ue p (a x) (a x_1) P (X x) (X x_1) + ue q (a x) (a x_1) Q (X x) (X x_1))))| ≤ …
  rw [← tri n fun k l => by simp only [ue,dd_c (X k) (X l)]; ring_nf,sqr,sum_mul_sum]
  --> ⊢ |… - ∑ i ∈ range n, ∑ j ∈ range n, c i * (c j * cut (p + q + a i + a j) (p * q * dd P Q + ue p (a i) (a j) P (X i) (X j) + ue q (a i) (a j) Q (X i) (X j)))| ≤ (∑ i ∈ range n, ∑ j ∈ range n, |c i| * |c j|) * (exp (-44) * p32 (π / r))
  simp only [← sum_sub_distrib,sum_mul]
  --> ⊢ |∑ x ∈ range n, ∑ x_1 ∈ range n, (c x * (exp (-((p * q * dd P Q + ue p (a x) (a x_1) P (X x) (X x_1) + ue q (a x) (a x_1) Q (X x) (X x_1)) / (p + q + a x + a x_1))) * p32 (π / (p + q + a x + a x_1))) * c x_1 - c x * (c x_1 * cut (p + q + a x + a x_1) (p * q * dd P Q + ue p (a x) (a x_1) P (X x) (X x_1) + ue q (a x) (a x_1) Q (X x) (X x_1))))| ≤ ∑ x ∈ range n, ∑ i ∈ range n, |c x| * |c i| * (exp (-44) * p32 (π / r))
  refine (abs_sum_le_sum_abs _ _).trans (sum_le_sum fun k hk => (abs_sum_le_sum_abs _ _).trans (sum_le_sum fun l hl => ?_))
  --> k : ℕ;  hk : k ∈ range n;  l : ℕ;  hl : l ∈ range n
  --> ⊢ |c k * (exp (-((p * q * dd P Q + ue p (a k) (a l) P (X k) (X l) + ue q (a k) (a l) Q (X k) (X l)) / (p + q + a k + a l))) * p32 (π / (p + q + a k + a l))) * c l - c k * (c l * cut (p + q + a k + a l) (p * q * dd P Q + ue p (a k) (a l) P (X k) (X l) + ue q (a k) (a l) Q (X k) (X l)))| ≤ |c k| * |c l| * (exp (-44) * p32 (π / r))
  have := h k (mem_range.1 hk); have := h l (mem_range.1 hl)
  --> this✝ : 0 < a k;  this : 0 < a l
  rw [mul_right_comm (c k),← mul_assoc (c k),← mul_sub,abs_mul,abs_mul]; gcongr
  --> ⊢ |… * p32 (π / (p + q + a k + a l)) - …| ≤ exp (-44) * p32 (π / r)
  unfold cut PI p32; split_ifs with e
  --> e : p * q * dd P Q + ue p (a k) (a l) P (X k) (X l) + ue q (a k) (a l) Q (X k) (X l) < 44 * (p + q + a k + a l)
  --> ⊢ |… * (π / (p + q + a k + a l) * √(π / (p + q + a k + a l))) - exp (-(… / (p + q + a k + a l))) * (π / (p + q + a k + a l) * √(π / (p + q + a k + a l)))| ≤ exp (-44) * (π / r * √(π / r))
  · rw [sub_self,abs_zero]; /-> ⊢ 0 ≤ exp (-44) * (π / r * √(π / r)) -/ positivity
  --> e : ¬p * q * dd P Q + ue p (a k) (a l) P (X k) (X l) + ue q (a k) (a l) Q (X k) (X l) < 44 * (p + q + a k + a l)
  --> ⊢ |… * (π / (p + q + a k + a l) * √(π / (p + q + a k + a l))) - 0| ≤ exp (-44) * (π / r * √(π / r))
  · rw [sub_zero,abs_of_nonneg (by positivity)]; gcongr
    --> ⊢ 44 ≤ (p * q * dd P Q + ue p (a k) (a l) P (X k) (X l) + ue q (a k) (a l) Q (X k) (X l)) / (p + q + a k + a l)
    · rw [le_div_iff₀ (by positivity)]; /-> ⊢ 44 * (p + q + a k + a l) ≤ p * q * dd P Q + ue p (a k) (a l) P (X k) (X l) + ue q (a k) (a l) Q (X k) (X l) -/ exact not_lt.1 e
    --> ⊢ r ≤ p + q + a k + a l
    all_goals linarith
lemma pt_e {f g : ℕ → ℝ} (h : ∀ d < 3, f d=g d) : pt f=pt g := by simp [pt,h]
lemma GS_a (n m : ℕ) (c a c' a' : ℕ → ℝ) (X X' g : ℕ → ℕ → ℝ) (e : ∀ k, ∀ d < 3, g k d=if k < n then X k d else X' (k-n) d) (e3 : ∀ k, g k 3=if k < n then a k else a' (k-n)) (e4 : ∀ k, g k 4=if k < n then c k else c' (k-n)) (x) :
    GS (n+m) (g · 4) (g · 3) (fun k => pt (g k)) x=GS n c a (fun k => pt (X k)) x+GS m c' a' (fun k => pt (X' k)) x := by
  unfold GS; rw [sum_range_add]; /-> ⊢ ∑ x_1 ∈ range n, (fun x => g x 4) x_1 * gs ((fun x => g x 3) x_1) ((fun k => pt (g k)) x_1) x + ∑ x_1 ∈ range m, (fun x => g x 4) (n + x_1) * gs ((fun x => g x 3) (n + x_1)) ((fun k => pt (g k)) (n + x_1)) x = ∑ k ∈ range n, c k * gs (a k) ((fun k => pt (X k)) k) x + ∑ k ∈ range m, c' k * gs (a' k) ((fun k => pt (X' k)) k) x -/ congr! 2 with k hk k hk <;> simp [pt,e,e3,e4,mem_range.1 hk]
lemma Hy_l {a α β l r h η : ℝ} (ha : 0 < a) (a0 : 0 ≤ α) (a1 : α ≤ 1) (b0 : 0 ≤ β) (e : 0 < η) (z : 0 ≤ l) (x : l ≤ r) (y : r ≤ h) :
    exp (-(a*(h*h)))*((α-α*α)/(√(h*h+η)*√(h*h+η))+2*β*(1-α)/√(h*h+η))-exp (-(a*(l*l)))*(β*β+2*a*(α+β*√(h*h+η))) ≤ exp (-(a*(r*r)))*Hy a α β √(r*r+η) := by
  have := z.trans x; have := this.trans y
  --> this✝ : 0 ≤ r;  this : 0 ≤ h
  have : 0 ≤ α-α*α := by nlinarith
  have := sub_nonneg.2 a1
  --> this : 0 ≤ 1 - α
  rw [Hy,mul_sub (exp _)]; generalize α-α*α=s at *; generalize 1-α=t at *; /-> s : ℝ;  this✝ : 0 ≤ s;  t : ℝ;  this : 0 ≤ t  ⊢ exp (-(a * (h * h))) * (s / (√(h * h + η) * √(h * h + η)) + 2 * β * t / √(h * h + η)) - … ≤ exp (-(a * (r * r))) * (s / (√(r * r + η) * √(r * r + η)) + 2 * β * t / √(r * r + η)) - exp (-(a * (r * r))) * (β * β + 2 * a * (α + β * √(r * r + η))) -/ gcongr
lemma Hy_f {a α β l r η : ℝ} (ha : 0 < a) (a0 : 0 ≤ α) (a1 : α ≤ 1) (b0 : 0 ≤ β) (e : η ≤ 1) (z : 1 ≤ l) (x : l ≤ r) :
    -((β*β+2*a*(α+β*2))/(a*l)) ≤ exp (-(a*(r*r)))*Hy a α β √(r*r+η) := by
  have r1 := z.trans x
  --> r1 : 1 ≤ r
  have p : 0 ≤ α-α*α := by nlinarith
  have q := sub_nonneg.2 a1
  --> q : 0 ≤ 1 - α
  have s : √(r*r+η) ≤ 2*r := Real.sqrt_le_iff.2 ⟨by linarith,by nlinarith⟩
  rw [Hy,mul_sub (exp _),← zero_sub]; refine sub_le_sub (by generalize α-α*α=s at *; generalize 1-α=t at *; positivity) ?_
  --> ⊢ exp (-(a * (r * r))) * (β * β + 2 * a * (α + β * √(r * r + η))) ≤ (β * β + 2 * a * (α + β * 2)) / (a * l)
  rw [Real.exp_neg]
  --> ⊢ (exp (a * (r * r)))⁻¹ * (β * β + 2 * a * (α + β * √(r * r + η))) ≤ (β * β + 2 * a * (α + β * 2)) / (a * l)
  calc _ ≤ (a*(r*l))⁻¹*((β*β+2*a*(α+β*2))*r) := by
        gcongr ?_⁻¹*?_
        --> ⊢ a * (r * l) ≤ exp (a * (r * r))
        · linarith [Real.add_one_le_exp (a*(r*r)),show a*(r*l) ≤ a*(r*r) by gcongr]
        --> ⊢ β * β + 2 * a * (α + β * √(r * r + η)) ≤ (β * β + 2 * a * (α + β * 2)) * r
        · linear_combination (β*β+2*a*α)*r1+2*a*β*s
    _ = _ := by field_simp
lemma pick (S : Finset ℕ) (P : ℕ → Prop) (h : ∀ a ∈ S, ∀ b ∈ S, P a → P b → a=b) (z : 0 ∈ S) : ∃ a ∈ S, ∀ b ∈ S, b≠a → ¬P b := by
  by_cases e : ∃ a ∈ S, P a <;> grind
namespace S0
def U := GS Un0 Uc0 Ua0 fun k => Rn (Uo0 k)
def T := GS Tn0 Tc0 Ta0 fun k => Rn (To0 k)
def V := GS Vn0 Vc0 Va0 fun k => Rn (Vo0 k)
def g (i : ℕ) := gs (bb0 i 3) (pt (bb0 i))
def o (i : ℕ) := op (be0 i) (ga0 i) (bb0 i 3) (pt (bb0 i))
def φ (i : ℕ) (x : Space) := (if i < nv0 then U x*g i x else 0)+o i x
def Φ (c : ℕ → ℝ) (x : Space) := ∑ i ∈ range nn0, c i*φ i x
def W (x : Space) := U x-T x+(ee0+ka0)-∑ A ∈ range 15, ep0 A*(1/‖x-Rn A‖^2)
def Q (A : ℕ) (s D : ℝ) := ∑ k ∈ range (qn0 A), qq0 A k*Ker (s+qs0 A k) D
def se (s : ℝ) := 1/√π/√(s+s)
lemma UV_e (i j) : UV0 i j=UU0 i j := by
  simp only [UV0,UU0]; refine sum_congr rfl fun k _ => congrArg _ (sum_congr rfl fun l _ => ?_)
  --> k : ℕ;  x✝¹ : k ∈ range Un0;  l : ℕ;  x✝ : l ∈ range (k + 1)
  --> ⊢ (if Ut0 i k l + Ut0 j k l < -(bb0 i 3 * bb0 j 3 * bd0 i j) then tw k l * (Uc0 l * Uk0 (bb0 i 3 + bb0 j 3 + Ua0 k + Ua0 l) (bb0 i 3 * bb0 j 3 * bd0 i j + Ue0 i k l + Ue0 j k l)) else 0) = tw k l * (Uc0 l * cut (bb0 i 3 + bb0 j 3 + Ua0 k + Ua0 l) (bb0 i 3 * bb0 j 3 * bd0 i j + Ue0 i k l + Ue0 j k l))
  simp only [cut,Uk0,mul_ite,mul_zero]
  --> ⊢ (if … then tw k l * (Uc0 l * (exp (-(… / (bb0 i 3 + bb0 j 3 + Ua0 k + Ua0 l))) * p32 (PI / (bb0 i 3 + bb0 j 3 + Ua0 k + Ua0 l)))) else 0) = if … + Ue0 j k l < 44 * (bb0 i 3 + bb0 j 3 + Ua0 k + Ua0 l) then tw k l * (Uc0 l * (exp (-((bb0 i 3 * bb0 j 3 * bd0 i j + Ue0 i k l + Ue0 j k l) / (bb0 i 3 + bb0 j 3 + Ua0 k + Ua0 l))) * p32 (PI / (bb0 i 3 + bb0 j 3 + Ua0 k + Ua0 l)))) else 0
  exact if_congr (by unfold Ut0; constructor <;> intro <;> linarith) rfl rfl
lemma MN_e (j l) : MN0 j l=MM0 j l := by
  have a : ∑ i ∈ range nn0, CC0 l i*(if i < nv0 then Wv0 j i else if i < nw0 then Wz0 j (i-nv0) else 0)=∑ i ∈ range nv0, CC0 l i*Wv0 j i+∑ i ∈ range nz0, CC0 l (nv0+i)*Wz0 j i := by
    rw [nn0,nw0,sum_range_add,sum_range_add,sum_eq_zero (s := range nf0) fun i _ => by simp [add_assoc],add_zero]
    --> ⊢ ((∑ x ∈ range nv0, CC0 l x * if x < nv0 then Wv0 j x else if x < nv0 + nz0 then Wz0 j (x - nv0) else 0) + ∑ x ∈ range nz0, CC0 l (nv0 + x) * if nv0 + x < nv0 then Wv0 j (nv0 + x) else if nv0 + x < nv0 + nz0 then Wz0 j (nv0 + x - nv0) else 0) = …
    exact congrArg₂ _ (sum_congr rfl fun i h => by simp [mem_range.1 h]) (sum_congr rfl fun i h => by simp [mem_range.1 h])
  have b : ∑ i ∈ range nn0, CR0 l i*Wr0 j i=∑ i ∈ range nn0, CC0 l i*Wr0 j i+∑ t ∈ range ng0, Gt0 l t*∑ i ∈ range nn0, Gc0 t i*Wr0 j i := by
    simp only [CR0,add_mul,sum_add_distrib,sum_mul,mul_sum,mul_assoc]; /-> ⊢ ∑ x ∈ range nn0, CC0 l x * Wr0 j x + ∑ x ∈ range nn0, ∑ x_1 ∈ range ng0, Gt0 l x_1 * (Gc0 x_1 x * Wr0 j x) = ∑ x ∈ range nn0, CC0 l x * Wr0 j x + ∑ x ∈ range ng0, ∑ i ∈ range nn0, Gt0 l x * (Gc0 x i * Wr0 j i) -/ rw [sum_comm]
  simp only [MN0,MM0,Wa0,Wy0,Wg0,Wf0,mul_add,sum_add_distrib,a,b,← mul_div_assoc,← sum_div]; ring
variable (F : Facts)
include F
lemma pU : ∀ k < Un0, 0 < Ua0 k := fun k h => (F.2.2.2.2.2.1.1 k h).2
lemma pT : ∀ k < Tn0, 0 < Ta0 k := fun k h => (F.2.2.2.2.2.1.2.1 k h).2.1
lemma pV : ∀ k < Vn0, 0 < Va0 k := fun k h => (F.2.2.2.2.2.1.2.2.1 k h).2
lemma pb : ∀ i < nn0, 0 < bb0 i 3 := F.2.2.2.2.2.1.2.2.2.1
lemma pf {k} (h : k ∈ range nf0) : 0 < bb0 (nw0+k) 3 := pb F _ (Nat.add_lt_add_left (mem_range.1 h) _)
lemma pv (i) (h : i < nv0) : 0 < bb0 i 3 := pb F _ (by unfold nn0 nw0; /-> ⊢ i < nv0 + nz0 + nf0 -/ omega)
lemma pz (i) (h : i < nz0) : 0 < bb0 (nv0+i) 3 := pb F _ (by unfold nn0 nw0; /-> ⊢ nv0 + i < nv0 + nz0 + nf0 -/ omega)
lemma dU : Dec U := (GS_n (pU F) _ _).d
lemma dT : Dec T := (GS_n (pT F) _ _).d
lemma sU (x) : ∑ A ∈ range 15, RS Un0 Uo0 Uc0 Ua0 A ‖x-Rn A‖=U x := RS_s (fun k h => (F.2.2.2.2.2.1.1 k h).1) _ _ _
lemma sT (x) : ∑ A ∈ range 15, RS Tn0 To0 Tc0 Ta0 A ‖x-Rn A‖=T x := RS_s (fun k h => (F.2.2.2.2.2.1.2.1 k h).1) _ _ _
lemma sV (x) : ∑ A ∈ range 15, RS Vn0 Vo0 Vc0 Va0 A ‖x-Rn A‖=V x := RS_s (fun k h => (F.2.2.2.2.2.1.2.2.1 k h).1) _ _ _
lemma pr (i) (h : i ≤ NR) : 0 ≤ rr i := by
  cases i; exact F.2.2.2.1.1.ge; /-> h : n✝ + 1 ≤ NR  ⊢ 0 ≤ rr (n✝ + 1) -/ exact (F.2.2.2.1.2.1 _ h).le
lemma pq {A k} (a : A < 15) (h : k ∈ range (qn0 A)) : 0 ≤ qq0 A k ∧ 0 < qs0 A k := (F.2.2.2.2.1.2.2 A a).2.2.2.2.2.2.1 k (mem_range.1 h)
lemma radA {A} (a : A < 15) {r : ℝ} (p : 0 < r) : ∃ s, 0 < s ∧ s ≤ so0 ∧ (s=so0 ∨ r < rc0 A) ∧
    RS Un0 Uo0 Uc0 Ua0 A r-RS Tn0 To0 Tc0 Ta0 A r-ep0 A*(1/r^2)-ca0 A+ZZ zz0 A*(1/r) ≤ Q A s (r*r)+(se so0-se s) := by
  have e := (F.2.2.2.2.1.2.2 A a).1
  --> e : 0 ≤ ep0 A
  rcases cover1 rr NR r (F.2.2.2.1.1.le.trans p.le) with h|⟨i,hi,l,h⟩
  --> h : rr NR ≤ r
  · refine ⟨so0,F.2.2.2.2.1.1,le_rfl,.inl rfl,?_⟩
    --> ⊢ … ≤ Q A so0 (r * r) + (se so0 - se so0)
    have z := F.2.2.2.1.2.2
    --> z : 0 < rr NR
    have u : _ ≤ Uf0 A (rr NR) := RS_f (pU F) Uo0 Uc0 A z.le h
    --> u : |RS Un0 Uo0 Uc0 Ua0 A r| ≤ Uf0 A (rr NR)
    have t : _ ≤ Tf0 A (rr NR) := RS_f (pT F) To0 Tc0 A z.le h
    --> t : |RS Tn0 To0 Tc0 Ta0 A r| ≤ Tf0 A (rr NR)
    have : 0 ≤ Q A so0 (r*r) := sum_nonneg fun k hk => mul_nonneg (pq F a hk).1 (ker_nn _ _)
    have : ZZ zz0 A*(1/r) ≤ |ZZ zz0 A|/rr NR := by rw [mul_one_div]; gcongr; /-> ⊢ ZZ zz0 A ≤ |ZZ zz0 A| -/ exact le_abs_self _
    linarith [(F.2.2.2.2.2.2.2.2.1.1 A a).1,abs_le.1 u,abs_le.1 t,show 0 ≤ ep0 A*(1/r^2) by positivity]
  --> i : ℕ;  hi : i < NR;  l : rr i ≤ r;  h : r < rr (i + 1)
  obtain ⟨s0,s1,c,d,R⟩ := F.2.2.2.2.2.2.1 i hi A a
  --> s0 : 0 < ss0 A (i / 80);  s1 : ss0 A (i / 80) ≤ so0;  c : ss0 A (i / 80) = so0 ∨ rr (i + 1) < rc0 A
  --> d : 0 < rr i ∨ 0 ≤ ep0 A / rr (i + 1) - ZZ zz0 A;  R : 0 ≤ ra0 A (ss0 A (i / 80)) (rr i) (rr (i + 1))
  refine ⟨_,s0,s1,c.imp id h.trans,?_⟩
  --> ⊢ … ≤ Q A (ss0 A (i / 80)) (r * r) + (se so0 - se (ss0 A (i / 80)))
  generalize ss0 A (i/80)=s at *
  --> s : ℝ;  s0 : 0 < s;  s1 : s ≤ so0;  c : s = so0 ∨ rr (i + 1) < rc0 A
  --> R : 0 ≤ ra0 A s (rr i) (rr (i + 1))  ⊢ … ≤ Q A s (r * r) + (se so0 - se s)
  have u : Ul0 A _ _ _ ≤ _ := RS_l (pU F) Uo0 Uc0 A (-1) (pr F i hi.le) l h.le
  --> u : Ul0 A (-1) (rr i) (rr (i + 1)) ≤ -1 * RS Un0 Uo0 Uc0 Ua0 A r
  have t : Tl0 A _ _ _ ≤ _ := RS_l (pT F) To0 Tc0 A 1 (pr F i hi.le) l h.le
  --> t : Tl0 A 1 (rr i) (rr (i + 1)) ≤ 1 * RS Tn0 To0 Tc0 Ta0 A r
  have q : ∑ k ∈ range (qn0 A), qq0 A k*kr (s+qs0 A k) (rr (i+1)*rr (i+1)) ≤ Q A s (r*r) := sum_le_sum fun k hk => by
    --> k : ℕ;  hk : k ∈ range (qn0 A)
    --> ⊢ qq0 A k * kr (s + qs0 A k) (rr (i + 1) * rr (i + 1)) ≤ qq0 A k * Ker (s + qs0 A k) (r * r)
    rw [kr_e (add_pos s0 (pq F a hk).2)]; /-> ⊢ qq0 A k * Ker (s + qs0 A k) (rr (i + 1) * rr (i + 1)) ≤ qq0 A k * Ker (s + qs0 A k) (r * r) -/ exact mul_le_mul_of_nonneg_left (ker_D _ (by nlinarith)) (pq F a hk).1
  have w : (ep0 A/rr (i+1)-ZZ zz0 A)/r ≤ ep0 A*(1/r^2)-ZZ zz0 A*(1/r) := le_of_le_of_eq (b := (ep0 A/r-ZZ zz0 A)/r) (by gcongr) (by ring)
  simp only [ra0,PI] at R; unfold se; split_ifs at R with k
  --> k : 0 ≤ ep0 A / rr (i + 1) - ZZ zz0 A
  --> R : 0 ≤ (ep0 A / rr (i + 1) - ZZ zz0 A) / rr (i + 1) + ∑ k ∈ range (qn0 A), qq0 A k * kr (s + qs0 A k) (rr (i + 1) * rr (i + 1)) - 1 / √π / √(s + s) + 1 / √π / √(so0 + so0) + ca0 A + Ul0 A (-1) (rr i) (rr (i + 1)) + Tl0 A 1 (rr i) (rr (i + 1))
  --> ⊢ … ≤ Q A s (r * r) + (1 / √π / √(so0 + so0) - 1 / √π / √(s + s))
  · linarith [div_le_div_of_nonneg_left k p h.le]
  --> k : ¬0 ≤ ep0 A / rr (i + 1) - ZZ zz0 A
  --> R : 0 ≤ (ep0 A / rr (i + 1) - ZZ zz0 A) / rr i + ∑ k ∈ range (qn0 A), qq0 A k * kr (s + qs0 A k) (rr (i + 1) * rr (i + 1)) - 1 / √π / √(s + s) + 1 / √π / √(so0 + so0) + ca0 A + Ul0 A (-1) (rr i) (rr (i + 1)) + Tl0 A 1 (rr i) (rr (i + 1))
  --> ⊢ … ≤ Q A s (r * r) + (1 / √π / √(so0 + so0) - 1 / √π / √(s + s))
  · have := div_le_div_of_nonneg_left (neg_nonneg.2 (not_le.1 k).le) (d.resolve_right k) l
    --> this : -(ep0 A / rr (i + 1) - ZZ zz0 A) / r ≤ -(ep0 A / rr (i + 1) - ZZ zz0 A) / rr i
    simp only [neg_div] at this; /-> this : -((ep0 A / rr (i + 1) - ZZ zz0 A) / r) ≤ -((ep0 A / rr (i + 1) - ZZ zz0 A) / rr i) -/ linarith
lemma ptA (x : Space) (h : ∀ A, x≠Rn A) : ∃ s, 0 < s ∧ W x-(se so0+∑ A ∈ range 15, ca0 A+ee0+ka0)+Vn zz0 x ≤ ∑ A ∈ range 15, Q A s (dd x (Rn A))-se s := by
  choose! s s0 s1 c H using fun A (a : A ∈ range 15) => radA F (mem_range.1 a) (norm_pos_iff.2 (sub_ne_zero.2 (h A)))
  --> s : ℕ → ℝ;  s0 : ∀ A ∈ range 15, 0 < s A;  s1 : ∀ A ∈ range 15, s A ≤ so0
  --> c : ∀ A ∈ range 15, s A = so0 ∨ ‖x - Rn A‖ < rc0 A
  --> H : ∀ A ∈ range 15, RS Un0 Uo0 Uc0 Ua0 A ‖x - Rn A‖ - RS Tn0 To0 Tc0 Ta0 A ‖x - Rn A‖ - ep0 A * (1 / ‖x - Rn A‖ ^ 2) - ca0 A + ZZ zz0 A * (1 / ‖x - Rn A‖) ≤ Q A (s A) (‖x - Rn A‖ * ‖x - Rn A‖) + (se so0 - se (s A))
  obtain ⟨B,b,k⟩ := pick (range 15) (fun A => ‖x-Rn A‖ < rc0 A) (fun A a B b p q => by
    --> A : ℕ;  a : A ∈ range 15;  B : ℕ;  b : B ∈ range 15;  p : ‖x - Rn A‖ < rc0 A;  q : ‖x - Rn B‖ < rc0 B
    --> ⊢ A = B
    have n1 := norm_nonneg (x-Rn A); have n2 := norm_nonneg (x-Rn B)
    --> n1 : 0 ≤ ‖x - Rn A‖;  n2 : 0 ≤ ‖x - Rn B‖
    rcases (F.2.2.2.2.1.2.2 A (mem_range.1 a)).2.2.2.2.2.2.2 B (mem_range.1 b) with e|e|e|e
    --> e : A = B
    exact e; linarith; /-> e : rc0 B ≤ 0 -/ linarith
    --> e : rc0 A + rc0 B ≤ √(sqr (RR A 0 - RR B 0) + sqr (RR A 1 - RR B 1) + sqr (RR A 2 - RR B 2))
    change _ ≤ √(dd (Rn A) (Rn B)) at e
    --> e : rc0 A + rc0 B ≤ √(dd (Rn A) (Rn B))
    rw [dd_n,Real.sqrt_sq (norm_nonneg _)] at e
    --> e : rc0 A + rc0 B ≤ ‖Rn A - Rn B‖
    linarith [norm_sub_le_norm_sub_add_norm_sub (Rn A) x (Rn B),norm_sub_rev x (Rn A)]) (by simp)
  --> B : ℕ;  b : B ∈ range 15;  k : ∀ b ∈ range 15, b ≠ B → ¬‖x - Rn b‖ < rc0 b
  refine ⟨s B,s0 B b,?_⟩
  --> ⊢ … ≤ ∑ A ∈ range 15, Q A (s B) (dd x (Rn A)) - se (s B)
  have := sum_le_sum fun A a => (H A a).trans (show _ ≤ Q A (s B) (dd x (Rn A))+if A=B then se so0-se (s B) else 0 by
    rw [dd_m]; split_ifs with e; /-> e : A = B  ⊢ … ≤ Q A (s B) (‖x - Rn A‖ * ‖x - Rn A‖) + (se so0 - se (s B)) -/ rw [e]
    --> e : ¬A = B
    --> ⊢ Q A (s A) (‖x - Rn A‖ * ‖x - Rn A‖) + (se so0 - se (s A)) ≤ Q A (s B) (‖x - Rn A‖ * ‖x - Rn A‖) + 0
    rw [(c A a).resolve_right (k A a e),sub_self,add_zero,add_zero]
    --> ⊢ Q A so0 (‖x - Rn A‖ * ‖x - Rn A‖) ≤ Q A (s B) (‖x - Rn A‖ * ‖x - Rn A‖)
    refine sum_le_sum fun k hk => ?_
    --> k : ℕ;  hk : k ∈ range (qn0 A)
    --> ⊢ qq0 A k * Ker (so0 + qs0 A k) (‖x - Rn A‖ * ‖x - Rn A‖) ≤ qq0 A k * Ker (s B + qs0 A k) (‖x - Rn A‖ * ‖x - Rn A‖)
    have q := pq F (mem_range.1 a) hk
    --> q : 0 ≤ qq0 A k ∧ 0 < qs0 A k
    exact mul_le_mul_of_nonneg_left (ker_s (add_pos (s0 B b) q.2) (by linarith [s1 B b]) _) q.1)
  --> this : ∑ i ∈ range 15, (RS Un0 Uo0 Uc0 Ua0 i ‖x - Rn i‖ - RS Tn0 To0 Tc0 Ta0 i ‖x - Rn i‖ - ep0 i * (1 / ‖x - Rn i‖ ^ 2) - ca0 i + ZZ zz0 i * (1 / ‖x - Rn i‖)) ≤ ∑ i ∈ range 15, (Q i (s B) (dd x (Rn i)) + if i = B then se so0 - se (s B) else 0)
  simp only [sum_add_distrib,sum_sub_distrib,sU F,sT F,sum_ite_eq',if_pos b] at this
  --> this : U x - T x - ∑ x_1 ∈ range 15, ep0 x_1 * (1 / ‖x - Rn x_1‖ ^ 2) - ∑ x ∈ range 15, ca0 x + ∑ x_1 ∈ range 15, ZZ zz0 x_1 * (1 / ‖x - Rn x_1‖) ≤ ∑ x_1 ∈ range 15, Q x_1 (s B) (dd x (Rn x_1)) + (se so0 - se (s B))
  rw [W,show Vn zz0 x=∑ A ∈ range 15, ZZ zz0 A*(1/‖x-Rn A‖) from rfl]; /-> ⊢ U x - T x + (ee0 + ka0) - ∑ A ∈ range 15, ep0 A * (1 / ‖x - Rn A‖ ^ 2) - … + ∑ A ∈ range 15, ZZ zz0 A * (1 / ‖x - Rn A‖) ≤ … -/ linarith
lemma ptB (X : Cf 56) (a : ∀ i j, i≠j → X i≠X j) (b : ∀ i A, X i≠Rn A) : ∑ i, W (X i)+(Enn zz0-JJ0/2-56*(se so0+∑ A ∈ range 15, ca0 A+ee0+ka0)) ≤ Pot zz0 X := by
  choose s p H using fun i => ptA F (X i) (b i)
  --> s : Fin 56 → ℝ;  p : ∀ (i : Fin 56), 0 < s i
  --> H : ∀ (i : Fin 56), W (X i) - (se so0 + ∑ A ∈ range 15, ca0 A + ee0 + ka0) + Vn zz0 (X i) ≤ ∑ A ∈ range 15, Q A (s i) (dd (X i) (Rn A)) - se (s i)
  have O := onsager ((range 15).sigma fun A => range (qn0 A)) (fun k => qq0 k.1 k.2) (fun k => qs0 k.1 k.2) (fun k => Rn k.1) (fun k h => (pq F (mem_range.1 (mem_sigma.1 h).1) (mem_sigma.1 h).2).2) X s p a
  --> O : ∑ i, (∑ k ∈ (range 15).sigma fun A => range (qn0 A), qq0 k.fst k.snd * Ker (s i + qs0 k.fst k.snd) (dd (X i) (Rn k.fst)) - 1 / √π / √(s i + s i)) - (∑ k ∈ (range 15).sigma fun A => range (qn0 A), ∑ l ∈ (range 15).sigma fun A => range (qn0 A), qq0 k.fst k.snd * qq0 l.fst l.snd * Ker (qs0 k.fst k.snd + qs0 l.fst l.snd) (dd (Rn k.fst) (Rn l.fst))) / 2 ≤ ∑ i, ∑ j < i, 1 / ‖X i - X j‖
  simp only [sum_sigma] at O
  --> O : ∑ x, (∑ x_1 ∈ range 15, ∑ x_2 ∈ range (qn0 x_1), qq0 x_1 x_2 * Ker (s x + qs0 x_1 x_2) (dd (X x) (Rn x_1)) - 1 / √π / √(s x + s x)) - (∑ x ∈ range 15, ∑ x_1 ∈ range (qn0 x), ∑ x_2 ∈ range 15, ∑ x_3 ∈ range (qn0 x_2), qq0 x x_1 * qq0 x_2 x_3 * Ker (qs0 x x_1 + qs0 x_2 x_3) (dd (Rn x) (Rn x_2))) / 2 ≤ ∑ i, ∑ j < i, 1 / ‖X i - X j‖
  have J : JJ0=∑ A ∈ range 15, ∑ k ∈ range (qn0 A), ∑ B ∈ range 15, ∑ l ∈ range (qn0 B), qq0 A k*qq0 B l*Ker (qs0 A k+qs0 B l) (dd (Rn A) (Rn B)) :=
    sum_congr rfl fun A a => sum_congr rfl fun k hk => sum_congr rfl fun B b => sum_congr rfl fun l hl => by rw [kr_e (add_pos (pq F (mem_range.1 a) hk).2 (pq F (mem_range.1 b) hl).2)]; /-> A : ℕ;  a : A ∈ range 15;  k : ℕ;  hk : k ∈ range (qn0 A);  B : ℕ;  b : B ∈ range 15;  l : ℕ;  hl : l ∈ range (qn0 B)  ⊢ qq0 A k * qq0 B l * Ker (qs0 A k + qs0 B l) (sqr (RR A 0 - RR B 0) + sqr (RR A 1 - RR B 1) + sqr (RR A 2 - RR B 2)) = qq0 A k * qq0 B l * Ker (qs0 A k + qs0 B l) (dd (Rn A) (Rn B)) -/ rfl
  have K := sum_le_sum (s := univ) fun i _ => H i
  --> K : ∑ i, (W (X i) - (se so0 + ∑ A ∈ range 15, ca0 A + ee0 + ka0) + Vn zz0 (X i)) ≤ ∑ i, (∑ A ∈ range 15, Q A (s i) (dd (X i) (Rn A)) - se (s i))
  rw [sum_add_distrib,sum_sub_distrib,sum_const,card_univ,Fintype.card_fin,nsmul_eq_mul] at K
  --> K : ∑ x, W (X x) - ↑56 * … + ∑ x, Vn zz0 (X x) ≤ …
  rw [Pot,sum_sub_distrib]; simp only [Q,se,Nat.cast_ofNat] at K ⊢; /-> K : ∑ x, W (X x) - 56 * (1 / √π / √(so0 + so0) + ∑ A ∈ range 15, ca0 A + ee0 + ka0) + ∑ x, Vn zz0 (X x) ≤ ∑ i, (∑ A ∈ range 15, ∑ k ∈ range (qn0 A), qq0 A k * Ker (s i + qs0 A k) (dd (X i) (Rn A)) - 1 / √π / √(s i + s i))  ⊢ ∑ i, W (X i) + (Enn zz0 - JJ0 / 2 - 56 * (1 / √π / √(so0 + so0) + ∑ A ∈ range 15, ca0 A + ee0 + ka0)) ≤ ∑ x, ∑ j < x, 1 / ‖X x - X j‖ - ∑ x, Vn zz0 (X x) + Enn zz0 -/ linarith
lemma radB {A} (a : A < 15) {r : ℝ} (p : 0 ≤ r) : RS Vn0 Vo0 Vc0 Va0 A r-RS Un0 Uo0 Uc0 Ua0 A r+4/3*RS Tn0 To0 Tc0 Ta0 A r-cb0 A ≤
    hp0 A 0*(exp (-(hp0 A 1*(r*r)))*Hy (hp0 A 1) (hp0 A 2) (hp0 A 3) √(r*r+1/10000000000/10000000000)) := by
  obtain ⟨_,h0,h1,h2,h3,h4,_⟩ := F.2.2.2.2.1.2.2 A a
  --> left✝ : 0 ≤ ep0 A;  h0 : 0 ≤ hp0 A 0;  h1 : 0 < hp0 A 1;  h2 : 0 ≤ hp0 A 2;  h3 : hp0 A 2 ≤ 1
  --> h4 : 0 ≤ hp0 A 3
  --> right✝ : (∀ k < qn0 A, 0 ≤ qq0 A k ∧ 0 < qs0 A k) ∧ ∀ B < 15, A = B ∨ rc0 A ≤ 0 ∨ rc0 B ≤ 0 ∨ rc0 A + rc0 B ≤ √(sqr (RR A 0 - RR B 0) + sqr (RR A 1 - RR B 1) + sqr (RR A 2 - RR B 2))
  rcases cover1 (fun i => rr (8*i)) (NR/8) r (F.2.2.2.1.1.le.trans p) with h|⟨i,hi,l,h⟩
  --> h : rr (8 * (NR / 8)) ≤ r
  · have z := zero_le_one.trans F.2.2.2.2.2.2.2.2.1.2
    --> z : 0 ≤ rz0
    have u : _ ≤ Uf0 A rz0 := RS_f (pU F) Uo0 Uc0 A z h
    --> u : |RS Un0 Uo0 Uc0 Ua0 A r| ≤ Uf0 A rz0
    have t : _ ≤ Tf0 A rz0 := RS_f (pT F) To0 Tc0 A z h
    --> t : |RS Tn0 To0 Tc0 Ta0 A r| ≤ Tf0 A rz0
    have v : _ ≤ Vf0 A rz0 := RS_f (pV F) Vo0 Vc0 A z h
    --> v : |RS Vn0 Vo0 Vc0 Va0 A r| ≤ Vf0 A rz0
    linear_combination (F.2.2.2.2.2.2.2.2.1.1 A a).2+(abs_le.1 u).1+4/3*(abs_le.1 t).2+(abs_le.1 v).2+hp0 A 0*Hy_f h1 h2 h3 h4 (η := 1/10000000000/10000000000) (by norm_num) F.2.2.2.2.2.2.2.2.1.2 h
  --> i : ℕ;  hi : i < NR / 8;  l : rr (8 * i) ≤ r;  h : r < rr (8 * (i + 1))
  have R := F.2.2.2.2.2.2.2.1 i hi A a
  --> R : 0 ≤ rb0 A (rr (8 * i)) (rr (8 * (i + 1)))
  have z := pr F (8*i) (by omega)
  --> z : 0 ≤ rr (8 * i)
  have u : Ul0 A _ _ _ ≤ _ := RS_l (pU F) Uo0 Uc0 A 1 z l h.le
  --> u : Ul0 A 1 (rr (8 * i)) (rr (8 * (i + 1))) ≤ 1 * RS Un0 Uo0 Uc0 Ua0 A r
  have t : Tl0 A _ _ _ ≤ _ := RS_l (pT F) To0 Tc0 A (-4/3) z l h.le
  --> t : Tl0 A (-4 / 3) (rr (8 * i)) (rr (8 * (i + 1))) ≤ -4 / 3 * RS Tn0 To0 Tc0 Ta0 A r
  have v : Vl0 A _ _ _ ≤ _ := RS_l (pV F) Vo0 Vc0 A (-1) z l h.le
  --> v : Vl0 A (-1) (rr (8 * i)) (rr (8 * (i + 1))) ≤ -1 * RS Vn0 Vo0 Vc0 Va0 A r
  have := mul_le_mul_of_nonneg_left (Hy_l h1 h2 h3 h4 (η := 1/10000000000/10000000000) (by norm_num) z l h.le) h0
  simp only [rb0] at R; linarith
lemma crude {u} (h : Nice u) : ∃ a, HI (fun x => ta0*gr u u x+(U x+ee0-4/3*T x)*u x^2) a ∧ 0 ≤ a+∑ k ∈ range nf0, df0 k*(∫ x, g (nw0+k) x*u x)^2 := by
  have I := (((gr_d h h).c ta0).add ((((dU F).b.add (.const ee0)).sub ((dT F).c (4/3)).b).d h.d.sq)).h
  --> I : HI (fun x => ta0 * gr u u x + (U x + ee0 - 4 / 3 * T x) * u x ^ 2) (∫ (x : Space), ta0 * gr u u x + (U x + ee0 - 4 / 3 * T x) * u x ^ 2)
  refine ⟨_,I,?_⟩
  --> ⊢ 0 ≤ (∫ (x : Space), …) + …
  choose! Y Y0 Y1 using fun A (a : A ∈ range 15) => have q := F.2.2.2.2.1.2.2 A (mem_range.1 a); lhardy h (Rn A) q.2.2.1.le q.2.2.2.1 q.2.2.2.2.2.1 (η := 1/10000000000/10000000000) (by norm_num)
  --> Y : ℕ → Space → ℝ;  Y0 : ∀ A ∈ range 15, HI (Y A) 0
  --> Y1 : ∀ A ∈ range 15, ∀ (x : Space), gs (hp0 A 1) (Rn A) x * Hy (hp0 A 1) (hp0 A 2) (hp0 A 3) √(dd x (Rn A) + 1 / 10000000000 / 10000000000) * u x ^ 2 ≤ gs (hp0 A 1) (Rn A) x * gr u u x + Y A x
  have P := HM.sum (range nf0) fun k hk => (((gs_d (pf F hk) (pt (bb0 (nw0+k)))).mul h.d.sq).h.sub (((gs_d (pf F hk) (pt (bb0 (nw0+k)))).mul (gr_d h h)).h.c (1/(2*bb0 (nw0+k) 3)))).c (fc0 k)
  --> P : HM volume (fun x => ∑ i ∈ range nf0, fc0 i * (gs (bb0 (nw0 + i) 3) (pt (bb0 (nw0 + i))) x * u x ^ 2 - 1 / (2 * bb0 (nw0 + i) 3) * (gs (bb0 (nw0 + i) 3) (pt (bb0 (nw0 + i))) x * gr u u x))) (∑ i ∈ range nf0, fc0 i * ((∫ (x : Space), gs (bb0 (nw0 + i) 3) (pt (bb0 (nw0 + i))) x * u x ^ 2) - 1 / (2 * bb0 (nw0 + i) 3) * ∫ (x : Space), gs (bb0 (nw0 + i) 3) (pt (bb0 (nw0 + i))) x * gr u u x))
  refine (((I.add P).add (HM.sum (range 15) fun A a => (Y0 A a).c (hp0 A 0))).nn fun x => ?_).trans ?_
  --> x : Space
  --> ⊢ 0 ≤ … + ∑ i ∈ range nf0, fc0 i * (gs (bb0 (nw0 + i) 3) (pt (bb0 (nw0 + i))) x * u x ^ 2 - 1 / (2 * bb0 (nw0 + i) 3) * (gs (bb0 (nw0 + i) 3) (pt (bb0 (nw0 + i))) x * gr u u x)) + ∑ i ∈ range 15, hp0 i 0 * Y i x
  · have p := boxes PN0 Pn0 Pg0 Pt0 Pk0 Pc0 Pr0 PR0 Pi0 Pl0 Pj0 F.2.2.2.2.2.2.2.2.2.1 x
    --> p : 0 ≤ Pc0 + GS PN0 (fun x => Pg0 x 4) (fun x => Pg0 x 3) (fun k => pt (Pg0 k)) x
    have k := boxes KN0 Kn0 Kg0 Kt0 Kk0 Kc0 Kr0 KR0 Ki0 Kl0 Kj0 F.2.2.2.2.2.2.2.2.2.2.1 x
    --> k : 0 ≤ Kc0 + GS KN0 (fun x => Kg0 x 4) (fun x => Kg0 x 3) (fun k => pt (Kg0 k)) x
    rw [PN0,GS_a nf0 Vn0 fc0 (fun k => bb0 (nw0+k) 3) Vc0 Va0 (fun k => bb0 (nw0+k)) (fun k => RR (Vo0 k)) Pg0 (fun k d h => by interval_cases d <;> rfl) (fun _ => rfl) (fun _ => rfl)] at p
    --> p : 0 ≤ Pc0 + (GS nf0 fc0 (fun k => bb0 (nw0 + k) 3) (fun k => pt (bb0 (nw0 + k))) x + GS Vn0 Vc0 Va0 (fun k => pt (RR (Vo0 k))) x)
    rw [KN0,GS_a nf0 15 (fun k => -(fc0 k/(2*bb0 (nw0+k) 3))) (fun k => bb0 (nw0+k) 3) (-hp0 · 0) (hp0 · 1) (fun k => bb0 (nw0+k)) RR Kg0 (fun k d h => by interval_cases d <;> rfl) (fun _ => rfl) (fun _ => rfl)] at k
    --> k : 0 ≤ Kc0 + (GS nf0 (fun k => -(fc0 k / (2 * bb0 (nw0 + k) 3))) (fun k => bb0 (nw0 + k) 3) (fun k => pt (bb0 (nw0 + k))) x + GS 15 (fun x => -hp0 x 0) (fun x => hp0 x 1) (fun k => pt (RR k)) x)
    change 0 ≤ ee0-_+(_+V x) at p
    --> p : 0 ≤ ee0 - ∑ A ∈ range 15, cb0 A + (… + V x)
    have r := sum_le_sum fun A (a : A ∈ range 15) => (mul_le_mul_of_nonneg_right (radB F (mem_range.1 a) (norm_nonneg (x-Rn A))) (sq_nonneg (u x))).trans
      (show _ ≤ hp0 A 0*gs (hp0 A 1) (Rn A) x*gr u u x+hp0 A 0*Y A x by
        have := mul_le_mul_of_nonneg_left (Y1 A a x) (F.2.2.2.2.1.2.2 A (mem_range.1 a)).2.1
        --> this : hp0 A 0 * (gs (hp0 A 1) (Rn A) x * Hy (hp0 A 1) (hp0 A 2) (hp0 A 3) √(dd x (Rn A) + 1 / 10000000000 / 10000000000) * u x ^ 2) ≤ hp0 A 0 * (gs (hp0 A 1) (Rn A) x * gr u u x + Y A x)
        simp only [gs,dd_m] at this ⊢; /-> this : hp0 A 0 * (exp (-(hp0 A 1 * (‖x - Rn A‖ * ‖x - Rn A‖))) * Hy (hp0 A 1) (hp0 A 2) (hp0 A 3) √(‖x - Rn A‖ * ‖x - Rn A‖ + 1 / 10000000000 / 10000000000) * u x ^ 2) ≤ hp0 A 0 * (exp (-(hp0 A 1 * (‖x - Rn A‖ * ‖x - Rn A‖))) * gr u u x + Y A x)  ⊢ … ≤ hp0 A 0 * exp (-(hp0 A 1 * (‖x - Rn A‖ * ‖x - Rn A‖))) * gr u u x + hp0 A 0 * Y A x -/ linarith)
    --> r : ∑ i ∈ range 15, (RS Vn0 Vo0 Vc0 Va0 i ‖x - Rn i‖ - RS Un0 Uo0 Uc0 Ua0 i ‖x - Rn i‖ + 4 / 3 * RS Tn0 To0 Tc0 Ta0 i ‖x - Rn i‖ - cb0 i) * u x ^ 2 ≤ ∑ i ∈ range 15, (hp0 i 0 * gs (hp0 i 1) (Rn i) x * gr u u x + hp0 i 0 * Y i x)
    simp only [sum_add_distrib,sum_sub_distrib,← sum_mul,← mul_sum,sU F,sT F,sV F] at r
    --> r : (V x - U x + 4 / 3 * T x - ∑ x ∈ range 15, cb0 x) * u x ^ 2 ≤ (∑ i ∈ range 15, hp0 i 0 * gs (hp0 i 1) (Rn i) x) * gr u u x + ∑ x_1 ∈ range 15, hp0 x_1 0 * Y x_1 x
    simp only [GS,neg_mul,sum_neg_distrib,Kc0,Rn] at p k r
    --> r : … ≤ (∑ i ∈ range 15, hp0 i 0 * gs (hp0 i 1) (pt (RR i)) x) * gr u u x + …
    --> p : 0 ≤ ee0 - ∑ A ∈ range 15, cb0 A + (∑ x_1 ∈ range nf0, fc0 x_1 * gs (bb0 (nw0 + x_1) 3) (pt (bb0 (nw0 + x_1))) x + V x)
    --> k : 0 ≤ ta0 + (-∑ x_1 ∈ range nf0, fc0 x_1 / (2 * bb0 (nw0 + x_1) 3) * gs (bb0 (nw0 + x_1) 3) (pt (bb0 (nw0 + x_1))) x + -∑ x_1 ∈ range 15, hp0 x_1 0 * gs (hp0 x_1 1) (pt (RR x_1)) x)
    simp only [mul_sub,← mul_assoc,mul_one_div,sum_sub_distrib,← sum_mul]
    --> ⊢ 0 ≤ … + ((∑ i ∈ range nf0, fc0 i * …) * u x ^ 2 - (∑ i ∈ range nf0, fc0 i / (2 * bb0 (nw0 + i) 3) * …) * gr u u x) + ∑ i ∈ range 15, hp0 i 0 * Y i x
    have := gr_nn u x
    --> this : 0 ≤ gr u u x
    linear_combination r+u x^2*p+gr u u x*k
  --> ⊢ … + ∑ i ∈ range nf0, fc0 i * ((∫ (x : Space), gs (bb0 (nw0 + i) 3) (pt (bb0 (nw0 + i))) x * u x ^ 2) - 1 / (2 * bb0 (nw0 + i) 3) * ∫ (x : Space), gs (bb0 (nw0 + i) 3) (pt (bb0 (nw0 + i))) x * gr u u x) + ∑ i ∈ range 15, hp0 i 0 * 0 ≤ (∫ (x : Space), ta0 * gr u u x + (U x + ee0 - 4 / 3 * T x) * u x ^ 2) + …
  · simp only [mul_zero,sum_const_zero,add_zero]; gcongr _+∑ k ∈ _, ?_ with k hk
    --> k : ℕ;  hk : k ∈ range nf0
    --> ⊢ fc0 k * ((∫ (x : Space), gs (bb0 (nw0 + k) 3) (pt (bb0 (nw0 + k))) x * u x ^ 2) - 1 / (2 * bb0 (nw0 + k) 3) * ∫ (x : Space), gs (bb0 (nw0 + k) 3) (pt (bb0 (nw0 + k))) x * gr u u x) ≤ …
    refine (mul_le_mul_of_nonneg_left (poin h (pf F hk) _) (F.2.2.2.2.2.1.2.2.2.2 k (mem_range.1 hk))).trans_eq ?_
    --> ⊢ fc0 k * ((∫ (x : Space), … * u x) ^ 2 / p32 (π / bb0 (nw0 + k) 3)) = …
    unfold df0 g PI; /-> ⊢ … = fc0 k / p32 (π / bb0 (nw0 + k) 3) * (∫ (x : Space), gs (bb0 (nw0 + k) 3) (pt (bb0 (nw0 + k))) x * u x) ^ 2 -/ ring
lemma dφ {i} (h : i < nn0) : Dec (φ i) := by
  unfold φ; split_ifs
  --> h✝ : i < nv0  ⊢ Dec fun x => U x * g i x + o i x
  · exact ((dU F).mul (gs_d (pb F i h) _)).add (op_d (pb F i h) _ _ _)
  --> h✝ : ¬i < nv0  ⊢ Dec fun x => 0 + o i x
  · simp only [zero_add]; /-> ⊢ Dec fun x => o i x -/ exact op_d (pb F i h) _ _ _
lemma dΦ (c) : Dec (Φ c) := Dec.sum fun i h => (dφ F (mem_range.1 h)).c _
lemma gram (c) : ∫ x, Φ c x*Φ c x ≤ TB nn0 Gm0 c := by
  refine (HM.bi (range nn0) c c fun i hi j hj => ((dφ F (mem_range.1 hi)).mul (dφ F (mem_range.1 hj))).h).e.trans_le ?_
  --> ⊢ ∑ i ∈ range nn0, ∑ j ∈ range nn0, (c i * ∫ (x : Space), φ i x * φ j x) * c j ≤ TB nn0 Gm0 c
  refine Bf_e (N := Ga0) (r := er0) (fun i j => by simp only [mul_comm]) (fun i hi j l => ?_) (fun i j h => by simp only [Gm0,Gb0,if_pos h]) c
  --> i : ℕ;  hi : i < nn0;  j : ℕ;  l : j ≤ i
  --> ⊢ |(∫ (x : Space), φ i x * φ j x) - Ga0 i j| ≤ er0 i ∧ |(∫ (x : Space), φ i x * φ j x) - Ga0 i j| ≤ er0 j
  have a := pb F i hi; have b := pb F j (by omega)
  --> a : 0 < bb0 i 3;  b : 0 < bb0 j 3
  have A : HI (fun x => U x*(g i x*o j x)) (Um0 i j (be0 j) (ga0 j)) := Um_i (pU F) _ _ a b _ _ _ _
  have B : HI (fun x => U x*(g j x*o i x)) (Um0 j i (be0 i) (ga0 i)) := Um_i (pU F) _ _ b a _ _ _ _
  have C : HI (fun x => o i x*o j x) (oo _ _ (bd0 i j) _ _ _ _) := oo_i a b _ _ _ _ _ _
  --> C : HI (fun x => o i x * o j x) (oo (bb0 i 3) (bb0 j 3) (bd0 i j) (be0 i) (ga0 i) (be0 j) (ga0 j))
  have D : Dec fun x => g i x*g j x*(U x*U x) := ((gs_d a _).mul (gs_d b _)).mul ((dU F).mul (dU F))
  have p (i) (h : 0 < bb0 i 3) : 0 ≤ er0 i := by unfold er0 sqr p32 PI; /-> ⊢ 0 ≤ if i < nv0 then ((∑ k ∈ range Un0, |Uc0 k|) * ∑ k ∈ range Un0, |Uc0 k|) * (exp (-44) * (π / bb0 i 3 * √(π / bb0 i 3))) else 0 -/ positivity
  by_cases x : i < nv0
  --> x : i < nv0
  · have y : j < nv0 := by omega
    rw [((((D.h.add A).add B).add C).ff fun _ => by simp only [φ,x,y,if_true]; ring).e]
    --> ⊢ |(∫ (x : Space), g i x * g j x * (U x * U x)) + Um0 i j (be0 j) (ga0 j) + Um0 j i (be0 i) (ga0 i) + oo (bb0 i 3) (bb0 j 3) (bd0 i j) (be0 i) (ga0 i) (be0 j) (ga0 j) - Ga0 i j| ≤ er0 i ∧ |(∫ (x : Space), g i x * g j x * (U x * U x)) + Um0 i j (be0 j) (ga0 j) + Um0 j i (be0 i) (ga0 i) + oo (bb0 i 3) (bb0 j 3) (bd0 i j) (be0 i) (ga0 i) (be0 j) (ga0 j) - Ga0 i j| ≤ er0 j
    simp only [Ga0,UV_e,er0,x,y,and_self,if_true,add_sub_add_right_eq_sub]
    --> ⊢ |… - UU0 i j| ≤ sqr (∑ k ∈ range Un0, |Uc0 k|) * (exp (-44) * p32 (PI / bb0 i 3)) ∧ |… - UU0 i j| ≤ sqr (∑ k ∈ range Un0, |Uc0 k|) * (exp (-44) * p32 (PI / bb0 j 3))
    exact ⟨UU_i (pU F) _ _ a b _ _ a (by linarith),UU_i (pU F) _ _ a b _ _ b (by linarith)⟩
  --> x : ¬i < nv0
  by_cases y : j < nv0
  --> y : j < nv0
  · rw [((B.add C).ff fun _ => by simp only [φ,x,y,if_true,if_false]; ring).e]; /-> ⊢ |Um0 j i (be0 i) (ga0 i) + oo (bb0 i 3) (bb0 j 3) (bd0 i j) (be0 i) (ga0 i) (be0 j) (ga0 j) - Ga0 i j| ≤ er0 i ∧ |Um0 j i (be0 i) (ga0 i) + oo (bb0 i 3) (bb0 j 3) (bd0 i j) (be0 i) (ga0 i) (be0 j) (ga0 j) - Ga0 i j| ≤ er0 j -/ simp [Ga0,x,y,p i a,p j b]
  --> y : ¬j < nv0
  · rw [(C.ff fun _ => by simp only [φ,x,y,if_false]; ring).e]; /-> ⊢ |oo (bb0 i 3) (bb0 j 3) (bd0 i j) (be0 i) (ga0 i) (be0 j) (ga0 j) - Ga0 i j| ≤ er0 i ∧ |oo (bb0 i 3) (bb0 j 3) (bd0 i j) (be0 i) (ga0 i) (be0 j) (ga0 j) - Ga0 i j| ≤ er0 j -/ simp [Ga0,x,y,p i a,p j b]
lemma iW {f} (h : Dec f) : HI (fun x => W x*f x) ((∫ x, (U x-T x+(ee0+ka0))*f x)-∑ A ∈ range 15, ep0 A*∫ x, 1/‖x-Rn A‖^2*f x) :=
  (((((dU F).sub (dT F)).b.add (.const _)).d h).h.sub (HM.sum _ fun A _ => (hm (h.s (Rn A) (p := 2) (by norm_num))).c (ep0 A))).ff fun x => by simp only [W,sub_mul,sum_mul,mul_assoc]
lemma step {u} (h : Nice u) (c t : ℕ → ℝ) :
    -2*(∑ k ∈ range nf0, c (nw0+k)*∫ x, g (nw0+k) x*u x)-TB nn0 Gm0 (fun i => c i+∑ s ∈ range ng0, t s*Gc0 s i)/ka0-TB nv0 Ev0 c-TB nz0 Ez0 (fun i => c (nv0+i))
      -∑ k ∈ range nf0, df0 k*((∫ x, g (nw0+k) x*u x)-∑ i ∈ range nv0, c i*Sf0 k i)^2-∑ s ∈ range ng0, t s*t s
      ≤ 1/2*(∫ x, gr u u x)+(∫ x, W x*u x^2)+∑ s ∈ range ng0, (∫ x, u x*Φ (Gc0 s) x)^2 := by
  let v := GS nv0 c (bb0 · 3) fun i => pt (bb0 i)
  let z := GS nz0 (fun i => c (nv0+i)) (fun i => bb0 (nv0+i) 3) fun i => pt (bb0 (nv0+i))
  let Lv := LS nv0 c (bb0 · 3) fun i => pt (bb0 i)
  let Lz := LS nz0 (fun i => c (nv0+i)) (fun i => bb0 (nv0+i) 3) fun i => pt (bb0 (nv0+i))
  have nv : Nice v := GS_n (pv F) _ _
  have nz : Nice z := GS_n (pz F) _ _
  have Gv {u} (h : Nice u) : HI (fun x => gr u v x-u x*Lv x) 0 := gr_GS h (pv F) _ _
  have Gz {u} (h : Nice u) : HI (fun x => gr u z x-u x*Lz x) 0 := gr_GS h (pz F) _ _
  have Pv {i} (h : i ∈ range nv0) := pv F i (mem_range.1 h)
  --> Pv : ∀ {i : ℕ}, i ∈ range nv0 → 0 < bb0 i 3
  have Pz {i} (h : i ∈ range nz0) := pz F i (mem_range.1 h)
  --> Pz : ∀ {i : ℕ}, i ∈ range nz0 → 0 < bb0 (nv0 + i) 3
  have ev (x) : ta0*Lv x+ee0*v x=∑ i ∈ range nv0, c i*op ta0 ee0 (bb0 i 3) (pt (bb0 i)) x := by
    simp only [Lv,v,LS,GS,mul_sum,← sum_add_distrib,op]; congr! 1; /-> x✝ : ℕ;  a✝ : x✝ ∈ range nv0  ⊢ ta0 * (c x✝ * ((1 * (6 * bb0 x✝ 3 - 4 * bb0 x✝ 3 ^ 2 * dd x (pt (bb0 x✝))) + 0) * gs (bb0 x✝ 3) (pt (bb0 x✝)) x)) + ee0 * (c x✝ * gs (bb0 x✝ 3) (pt (bb0 x✝)) x) = c x✝ * ((ta0 * (6 * bb0 x✝ 3 - 4 * bb0 x✝ 3 ^ 2 * dd x (pt (bb0 x✝))) + ee0) * gs (bb0 x✝ 3) (pt (bb0 x✝)) x) -/ ring
  have ez (x) : 1/10*Lz x=∑ i ∈ range nz0, c (nv0+i)*op (1/10) 0 (bb0 (nv0+i) 3) (pt (bb0 (nv0+i))) x := by
    simp only [Lz,LS,mul_sum,op]; congr! 1; /-> x✝ : ℕ;  a✝ : x✝ ∈ range nz0  ⊢ 1 / 10 * (c (nv0 + x✝) * ((1 * (6 * bb0 (nv0 + x✝) 3 - 4 * bb0 (nv0 + x✝) 3 ^ 2 * dd x (pt (bb0 (nv0 + x✝)))) + 0) * gs (bb0 (nv0 + x✝) 3) (pt (bb0 (nv0 + x✝))) x)) = c (nv0 + x✝) * ((1 / 10 * (6 * bb0 (nv0 + x✝) 3 - 4 * bb0 (nv0 + x✝) 3 ^ 2 * dd x (pt (bb0 (nv0 + x✝)))) + 0) * gs (bb0 (nv0 + x✝) 3) (pt (bb0 (nv0 + x✝))) x) -/ ring
  have Ev : HI (fun x => (U x+4*T x)*(v x*v x)+v x*(ta0*Lv x+ee0*v x)) (TB nv0 Ev0 c) := by
    refine ((HM.bil (range nv0) c c (f := g) (g := g) fun i hi j hj => (((dU F).add ((dT F).c 4)).mul ((gs_d (Pv hi) _).mul (gs_d (Pv hj) _))).h).add (HM.bi (range nv0) c c fun i hi j hj => oo_i (Pv hi) (Pv hj) (pt (bb0 i)) (pt (bb0 j)) 0 1 ta0 ee0)).eq (fun x => by simp only [ev,op01]; rfl) ?_
    --> ⊢ TB nv0 Ev0 c = ∑ i ∈ range nv0, ∑ j ∈ range nv0, (c i * ∫ (x : Space), (U x + 4 * T x) * (gs (bb0 i 3) (pt (bb0 i)) x * gs (bb0 j 3) (pt (bb0 j)) x)) * c j + ∑ i ∈ range nv0, ∑ j ∈ range nv0, c i * oo (bb0 i 3) (bb0 j 3) (dd (pt (bb0 i)) (pt (bb0 j))) 0 1 ta0 ee0 * c j
    simp only [← sum_add_distrib,← add_mul,← mul_add]
    --> ⊢ TB nv0 Ev0 c = ∑ x ∈ range nv0, ∑ x_1 ∈ range nv0, c x * ((∫ (x_2 : Space), (U x_2 + 4 * T x_2) * (gs (bb0 x 3) (pt (bb0 x)) x_2 * gs (bb0 x_1 3) (pt (bb0 x_1)) x_2)) + oo (bb0 x 3) (bb0 x_1 3) (dd (pt (bb0 x)) (pt (bb0 x_1))) 0 1 ta0 ee0) * c x_1
    refine (Bf_T (fun i j => by rw [oo_s]; simp only [mul_comm (gs (bb0 i 3) _ _)]) (fun i hi j l => ?_) c).symm
    --> i : ℕ;  hi : i < nv0;  j : ℕ;  l : j ≤ i
    --> ⊢ Ev0 i j = tw i j * ((∫ (x : Space), (U x + 4 * T x) * (gs (bb0 i 3) (pt (bb0 i)) x * gs (bb0 j 3) (pt (bb0 j)) x)) + oo (bb0 i 3) (bb0 j 3) (dd (pt (bb0 i)) (pt (bb0 j))) 0 1 ta0 ee0)
    have a := pv F i hi; have b := pv F j (by omega)
    --> a : 0 < bb0 i 3;  b : 0 < bb0 j 3
    have A : HI (fun x => U x*_) (Um0 i j 0 1) := Um_i (pU F) _ _ a b (pt (bb0 i)) (pt (bb0 j)) _ _
    --> A : HI (fun x => U x * (gs (bb0 i 3) (pt (bb0 i)) x * op 0 1 (bb0 j 3) (pt (bb0 j)) x)) (Um0 i j 0 1)
    have B : HI (fun x => T x*_) (Tm0 i j 0 1) := Um_i (pT F) _ _ a b (pt (bb0 i)) (pt (bb0 j)) _ _
    --> B : HI (fun x => T x * (gs (bb0 i 3) (pt (bb0 i)) x * op 0 1 (bb0 j 3) (pt (bb0 j)) x)) (Tm0 i j 0 1)
    rw [((A.add (B.c 4)).ff fun x => by simp only [op01]; ring).e,Ev0,if_pos l]; /-> ⊢ tw i j * (Um0 i j 0 1 + 4 * Tm0 i j 0 1 + oo (bb0 i 3) (bb0 j 3) (bd0 i j) 0 1 ta0 ee0) = tw i j * (Um0 i j 0 1 + 4 * Tm0 i j 0 1 + …) -/ rfl
  have Ez : HI (fun x => z x*(1/10*Lz x)) (TB nz0 Ez0 fun i => c (nv0+i)) :=
    (HM.bi (range nz0) (fun i => c (nv0+i)) (fun i => c (nv0+i)) fun i hi j hj => oo_i (Pz hi) (Pz hj) (pt (bb0 (nv0+i))) (pt (bb0 (nv0+j))) 0 1 (1/10) 0).eq (fun x => by simp only [ez,op01]; rfl) (Bf_T (N := Ez0) (M := fun i j => oo (bb0 (nv0+i) 3) (bb0 (nv0+j) 3) (dd (pt (bb0 (nv0+i))) (pt (bb0 (nv0+j)))) 0 1 (1/10) 0) (fun i j => oo_s _ _ _ _ _ _) (fun _ _ _ _ => rfl) (fun i => c (nv0+i))).symm
  obtain ⟨a,A,a0⟩ := crude F (h.sub nv)
  --> a : ℝ
  --> A : HI (fun x => ta0 * gr (fun x => u x - v x) (fun x => u x - v x) x + (U x + ee0 - 4 / 3 * T x) * (u x - v x) ^ 2) a
  --> a0 : 0 ≤ a + ∑ k ∈ range nf0, df0 k * (∫ (x : Space), g (nw0 + k) x * (u x - v x)) ^ 2
  have Y {k} (hk : k ∈ range nf0) : Dec fun x => g (nw0+k) x*u x := (gs_d (pf F hk) _).mul h.d
  have y (k) (hk : k ∈ range nf0) : ∫ x, g (nw0+k) x*(u x-v x)=(∫ x, g (nw0+k) x*u x)-∑ i ∈ range nv0, c i*Sf0 k i :=
    (((Y hk).h.sub (HM.sum (range nv0) fun i hi => (gg_i (pf F hk) (Pv hi) (pt (bb0 (nw0+k))) (pt (bb0 i))).c (c i))).ff fun x => by simp only [mul_sub,v,GS,mul_sum,g,mul_left_comm]).e
  rw [sum_congr rfl fun k hk => by rw [y k hk]] at a0
  --> a0 : 0 ≤ a + ∑ k ∈ range nf0, df0 k * ((∫ (x : Space), g (nw0 + k) x * u x) - ∑ i ∈ range nv0, c i * Sf0 k i) ^ 2
  set ρ := fun i => c i+∑ s ∈ range ng0, t s*Gc0 s i
  --> ⊢ (… - TB nn0 Gm0 ρ / ka0 - TB nv0 Ev0 c - TB nz0 Ez0 fun i => c (nv0 + i)) - … - ∑ s ∈ range ng0, t s * t s ≤ …
  have R (x) : Φ ρ x=U x*v x+(ta0*Lv x+ee0*v x)+1/10*Lz x+∑ k ∈ range nf0, c (nw0+k)*g (nw0+k) x+∑ s ∈ range ng0, t s*Φ (Gc0 s) x := by
    simp only [Φ,ρ,add_mul,sum_add_distrib]; congr 1
    --> ⊢ ∑ x_1 ∈ range nn0, c x_1 * φ x_1 x = …
    · rw [ev,ez,nn0,sum_range_add]; congr 1
      --> ⊢ ∑ x_1 ∈ range nw0, c x_1 * φ x_1 x = U x * v x + ∑ i ∈ range nv0, c i * op ta0 ee0 (bb0 i 3) (pt (bb0 i)) x + ∑ i ∈ range nz0, c (nv0 + i) * op (1 / 10) 0 (bb0 (nv0 + i) 3) (pt (bb0 (nv0 + i))) x
      · rw [nw0,sum_range_add]; congr 1
        --> ⊢ ∑ x_1 ∈ range nv0, c x_1 * φ x_1 x = U x * v x + ∑ i ∈ range nv0, c i * op ta0 ee0 (bb0 i 3) (pt (bb0 i)) x
        · simp only [v,GS,mul_sum,← sum_add_distrib]; refine sum_congr rfl fun i hi => ?_
          --> i : ℕ;  hi : i ∈ range nv0
          --> ⊢ c i * φ i x = U x * (c i * gs (bb0 i 3) (pt (bb0 i)) x) + c i * op ta0 ee0 (bb0 i 3) (pt (bb0 i)) x
          simp only [φ,o,be0,ga0,g,mem_range.1 hi,if_true]; /-> ⊢ c i * (U x * gs (bb0 i 3) (pt (bb0 i)) x + op ta0 ee0 (bb0 i 3) (pt (bb0 i)) x) = … -/ ring
        --> ⊢ ∑ x_1 ∈ range nz0, c (nv0 + x_1) * φ (nv0 + x_1) x = …
        · exact sum_congr rfl fun i hi => by simp [φ,o,be0,ga0,nw0,mem_range.1 hi]
      --> ⊢ ∑ x_1 ∈ range nf0, c (nw0 + x_1) * φ (nw0 + x_1) x = ∑ k ∈ range nf0, c (nw0 + k) * g (nw0 + k) x
      · exact sum_congr rfl fun i hi => by simp [φ,o,be0,ga0,nw0,add_assoc,op01,g]
    --> ⊢ ∑ x_1 ∈ range nn0, (∑ s ∈ range ng0, t s * Gc0 s x_1) * φ x_1 x = ∑ s ∈ range ng0, t s * ∑ i ∈ range nn0, Gc0 s i * φ i x
    · simp only [mul_sum,sum_mul,mul_assoc]; /-> ⊢ ∑ x_1 ∈ range nn0, ∑ x_2 ∈ range ng0, t x_2 * (Gc0 x_2 x_1 * φ x_1 x) = ∑ x_1 ∈ range ng0, ∑ i ∈ range nn0, t x_1 * (Gc0 x_1 i * φ i x) -/ rw [sum_comm]
  have k0 := F.2.2.2.2.1.2.1
  --> k0 : 0 < ka0
  have S := (((((A.add (((Gv h).c 2).sub (Gv nv) |>.c ta0)).add (((Gz h).c 2).sub (Gz nz) |>.c (1/10))).sub Ev).sub Ez).sub (((dΦ F ρ).mul (dΦ F ρ)).h.c ka0⁻¹)).le
    ((((gr_d h h).h.c (ta0+1/10)).add ((((dU F).sub (dT F)).b.add (.const (ee0+ka0))).d h.d.sq).h).add (((HM.sum (range nf0) fun k hk => (Y hk).h.c (c (nw0+k))).add (HM.sum (range ng0) fun s _ => (h.d.mul (dΦ F (Gc0 s))).h.c (t s))).c 2)) fun x => by
      --> x : Space  ⊢ (long)
      have e {v} (n : Nice v) : gr (fun x => u x-v x) (fun x => u x-v x) x=gr u u x-2*gr u v x+gr v v x := by
        simp only [gr,fun k => ((h.p k x).sub (n.p k x)).e,Fin.sum_univ_three]; /-> ⊢ (dv 0 u x - dv 0 v x) * (dv 0 u x - dv 0 v x) + (dv 1 u x - dv 1 v x) * (dv 1 u x - dv 1 v x) + (dv 2 u x - dv 2 v x) * (dv 2 u x - dv 2 v x) = dv 0 u x * dv 0 u x + dv 1 u x * dv 1 u x + dv 2 u x * dv 2 u x - 2 * (dv 0 u x * dv 0 v x + dv 1 u x * dv 1 v x + dv 2 u x * dv 2 v x) + (dv 0 v x * dv 0 v x + dv 1 v x * dv 1 v x + dv 2 v x * dv 2 v x) -/ ring
      have p : 0 ≤ T x := sum_nonneg fun k hk => mul_nonneg (F.2.2.2.2.2.1.2.1 k (mem_range.1 hk)).2.2 (gs_pos ..).le
      have q : 0 ≤ ka0*u x^2+2*u x*Φ ρ x+ka0⁻¹*(Φ ρ x*Φ ρ x) := le_of_le_of_eq (b := (ka0*u x+Φ ρ x)^2/ka0) (by positivity) (by field_simp; /-> ⊢ (ka0 * u x + Φ ρ x) ^ 2 = ka0 * u x * (ka0 * u x + Φ ρ x * 2) + Φ ρ x ^ 2 -/ ring)
      simp only [mul_comm (u x) (Φ _ _),← mul_assoc,← sum_mul]
      linear_combination ta0*e nv+1/10*(gr_nn _ x).trans_eq (e nz)+(u x-4*v x)^2/3*p+q+2*u x*R x
  --> S : (a + ta0 * (2 * 0 - 0) + 1 / 10 * (2 * 0 - 0) - TB nv0 Ev0 c - TB nz0 Ez0 fun i => c (nv0 + i)) - ka0⁻¹ * ∫ (x : Space), Φ ρ x * Φ ρ x ≤ (((ta0 + 1 / 10) * ∫ (x : Space), gr u u x) + ∫ (x : Space), (U x - T x + (ee0 + ka0)) * u x ^ 2) + 2 * ((∑ i ∈ range nf0, c (nw0 + i) * ∫ (x : Space), g (nw0 + i) x * u x) + ∑ i ∈ range ng0, t i * ∫ (x : Space), u x * Φ (Gc0 i) x)
  have H := sum_le_sum fun A (a : A ∈ range 15) => mul_le_mul_of_nonneg_left (hardy h (Rn A)) (F.2.2.2.2.1.2.2 A (mem_range.1 a)).1
  --> H : ∑ i ∈ range 15, ep0 i * ∫ (x : Space), 1 / ‖x - Rn i‖ ^ 2 * u x ^ 2 ≤ ∑ i ∈ range 15, ep0 i * (4 * ∫ (x : Space), gr u u x)
  rw [← sum_mul] at H
  --> H : … ≤ (∑ i ∈ range 15, ep0 i) * (4 * ∫ (x : Space), gr u u x)
  have G : 2*(∑ s ∈ range ng0, t s*∫ x, u x*Φ (Gc0 s) x) ≤ ∑ s ∈ range ng0, t s*t s+∑ s ∈ range ng0, (∫ x, u x*Φ (Gc0 s) x)^2 := by
    rw [mul_sum,← sum_add_distrib]; /-> ⊢ ∑ i ∈ range ng0, 2 * (t i * ∫ (x : Space), u x * Φ (Gc0 i) x) ≤ ∑ x ∈ range ng0, (t x * t x + (∫ (x_1 : Space), u x_1 * Φ (Gc0 x) x_1) ^ 2) -/ exact sum_le_sum fun s _ => by linarith [sq_nonneg (t s-∫ x, u x*Φ (Gc0 s) x)]
  rw [(iW F h.d.sq).e]; unfold ta0 at S
  --> S : (a + (2 / 5 - 4 * ∑ A ∈ range 15, ep0 A) * (2 * 0 - 0) + 1 / 10 * (2 * 0 - 0) - TB nv0 Ev0 c - TB nz0 Ez0 fun i => c (nv0 + i)) - … ≤ (((2 / 5 - 4 * ∑ A ∈ range 15, ep0 A + 1 / 10) * ∫ (x : Space), gr u u x) + …) + …
  --> ⊢ … ≤ (1 / 2 * ∫ (x : Space), gr u u x) + ((∫ (x : Space), (U x - T x + (ee0 + ka0)) * u x ^ 2) - ∑ A ∈ range 15, ep0 A * ∫ (x : Space), 1 / ‖x - Rn A‖ ^ 2 * u x ^ 2) + …
  linear_combination S+H+G+a0+ka0⁻¹*gram F ρ
lemma low {ψ : Cf 56 → ℝ} (h : St ψ) : -743.7830 ≤ ∫ X, ed zz0 ψ X := by
  refine le_trans (le_trans F.2.2.2.2.2.2.2.2.2.2.2.2.1 ?_) (lower h zz0 _ (fun f d => (iW F d).i) ng0 (fun s => Φ (Gc0 s)) (fun _ => dΦ F _) (ptB F) fun u n => ?_)
  --> ⊢ Enn zz0 - JJ0 / 2 - 56 * (1 / √PI / √(so0 + so0) + ∑ A ∈ range 15, ca0 A + ee0 + ka0) - 2 * ∑ t ∈ range ng0, ∑ i ∈ range nn0, Gc0 t i * ∑ k ∈ range (i + 1), Gm0 i k * Gc0 t k ≤ Enn zz0 - JJ0 / 2 - 56 * (se so0 + ∑ A ∈ range 15, ca0 A + ee0 + ka0) - 2 * ∑ t ∈ range ng0, ∫ (x : Space), Φ (Gc0 t) x * Φ (Gc0 t) x
  · exact sub_le_sub le_rfl (mul_le_mul_of_nonneg_left (sum_le_sum fun s _ => gram F _) two_pos.le)
  --> u : Space → ℝ;  n : Nice u
  --> ⊢ 0 ≤ ((1 / 2 * ∫ (x : Space), gr u u x) + ∫ (x : Space), W x * u x ^ 2) + ∑ t ∈ range ng0, (∫ (x : Space), u x * Φ (Gc0 t) x) ^ 2
  let y (k) := ∫ x, g (nw0+k) x*u x
  refine ((F.2.2.2.2.2.2.2.2.2.2.2.1 y).trans_eq ?_).trans (step F n (fun i => ∑ j ∈ range nf0, y j*CC0 j i) fun s => ∑ j ∈ range nf0, y j*Gt0 j s)
  simp only [MN_e,MM0,mul_sub,sub_mul,sum_sub_distrib]
  refine congrArg₂ _ (congrArg₂ _ (congrArg₂ _ (congrArg₂ _ (congrArg₂ _ ?_ ?_) (Bf_t _ _ CC0 Ev0 y)) (Bf_t _ _ (fun j i => CC0 j (nv0+i)) Ez0 y)) ?_) ?_
  --> ⊢ ∑ x ∈ range nf0, ∑ x_1 ∈ range nf0, y x * (-2 * CC0 x (nw0 + x_1)) * y x_1 = -2 * ∑ k ∈ range nf0, (∑ j ∈ range nf0, y j * CC0 j (nw0 + k)) * ∫ (x : Space), g (nw0 + k) x * u x
  · rw [sum_comm]; simp only [mul_sum,sum_mul]; congr! 2; simp only [y]; /-> x✝¹ : ℕ;  a✝¹ : x✝¹ ∈ range nf0;  x✝ : ℕ;  a✝ : x✝ ∈ range nf0  ⊢ (∫ (x : Space), g (nw0 + x✝) x * u x) * (-2 * CC0 x✝ (nw0 + x✝¹)) * ∫ (x : Space), g (nw0 + x✝¹) x * u x = -2 * ((∫ (x : Space), g (nw0 + x✝) x * u x) * CC0 x✝ (nw0 + x✝¹) * ∫ (x : Space), g (nw0 + x✝¹) x * u x) -/ ring
  --> ⊢ ∑ x ∈ range nf0, ∑ x_1 ∈ range nf0, y x * ((∑ i ∈ range nn0, CR0 x_1 i * Wr0 x i) / ka0) * y x_1 = (TB nn0 Gm0 fun i => ∑ j ∈ range nf0, y j * CC0 j i + ∑ s ∈ range ng0, (∑ j ∈ range nf0, y j * Gt0 j s) * Gc0 s i) / ka0
  · simp only [← mul_div_assoc,div_mul_eq_mul_div,← sum_div]; congr 1
    --> ⊢ ∑ i ∈ range nf0, ∑ i_1 ∈ range nf0, (y i * ∑ i_2 ∈ range nn0, CR0 i_1 i_2 * Wr0 i i_2) * y i_1 = TB nn0 Gm0 …
    refine (Bf_t _ _ CR0 Gm0 y).trans ?_
    --> ⊢ (TB nn0 Gm0 fun i => ∑ j ∈ range nf0, y j * CR0 j i) = …
    congr 1; funext i; simp only [CR0,mul_add,sum_add_distrib,mul_sum,sum_mul,mul_assoc]; /-> i : ℕ  ⊢ ∑ x ∈ range nf0, y x * CC0 x i + ∑ x ∈ range nf0, ∑ i_1 ∈ range ng0, y x * (Gt0 x i_1 * Gc0 i_1 i) = ∑ x ∈ range nf0, y x * CC0 x i + ∑ x ∈ range ng0, ∑ x_1 ∈ range nf0, y x_1 * (Gt0 x_1 x * Gc0 x i) -/ rw [sum_comm]
  --> ⊢ ∑ x ∈ range nf0, ∑ x_1 ∈ range nf0, (y x * ∑ k ∈ range nf0, df0 k * Yf0 x k * Yf0 x_1 k) * y x_1 = ∑ k ∈ range nf0, df0 k * ((∫ (x : Space), g (nw0 + k) x * u x) - ∑ i ∈ range nv0, (∑ j ∈ range nf0, y j * CC0 j i) * Sf0 k i) ^ 2
  · have e (k) (hk : k ∈ range nf0) : (∫ x, g (nw0+k) x*u x)-∑ i ∈ range nv0, (∑ j ∈ range nf0, y j*CC0 j i)*Sf0 k i=∑ j ∈ range nf0, y j*Yf0 j k := by
      simp only [Yf0,mul_sub,sum_sub_distrib,mul_sum,sum_mul,mul_assoc]; rw [sum_comm]; /-> ⊢ … - ∑ y_1 ∈ range nf0, ∑ x ∈ range nv0, y y_1 * (CC0 y_1 x * Sf0 k x) = (∑ x ∈ range nf0, y x * if x = k then 1 else 0) - ∑ x ∈ range nf0, ∑ i ∈ range nv0, y x * (CC0 x i * Sf0 k i) -/ simp [mem_range.1 hk,y]
    conv_rhs => rw [sum_congr rfl fun k hk => by rw [e k hk]]
    --> ⊢ … = ∑ k ∈ range nf0, df0 k * (∑ j ∈ range nf0, y j * Yf0 j k) ^ 2
    simp only [pow_two,mul_sum,sum_mul]; rw [sum_comm_cycle]; congr! 3; /-> x✝² : ℕ;  a✝² : x✝² ∈ range nf0;  x✝¹ : ℕ;  a✝¹ : x✝¹ ∈ range nf0;  x✝ : ℕ;  a✝ : x✝ ∈ range nf0  ⊢ y x✝¹ * (df0 x✝² * Yf0 x✝¹ x✝² * Yf0 x✝ x✝²) * y x✝ = df0 x✝² * (y x✝ * Yf0 x✝ x✝² * (y x✝¹ * Yf0 x✝¹ x✝²)) -/ ring
  --> ⊢ ∑ x ∈ range nf0, ∑ x_1 ∈ range nf0, (y x * ∑ t ∈ range ng0, Gt0 x t * Gt0 x_1 t) * y x_1 = ∑ s ∈ range ng0, (∑ j ∈ range nf0, y j * Gt0 j s) * ∑ j ∈ range nf0, y j * Gt0 j s
  · simp only [mul_sum,sum_mul]; rw [sum_comm_cycle]; congr! 3; /-> x✝² : ℕ;  a✝² : x✝² ∈ range ng0;  x✝¹ : ℕ;  a✝¹ : x✝¹ ∈ range nf0;  x✝ : ℕ;  a✝ : x✝ ∈ range nf0  ⊢ y x✝¹ * (Gt0 x✝¹ x✝² * Gt0 x✝ x✝²) * y x✝ = y x✝ * Gt0 x✝ x✝² * (y x✝¹ * Gt0 x✝¹ x✝²) -/ ring
end S0
namespace S1
def U := GS Un1 Uc1 Ua1 fun k => Rn (Uo1 k)
def T := GS Tn1 Tc1 Ta1 fun k => Rn (To1 k)
def V := GS Vn1 Vc1 Va1 fun k => Rn (Vo1 k)
def g (i : ℕ) := gs (bb1 i 3) (pt (bb1 i))
def o (i : ℕ) := op (be1 i) (ga1 i) (bb1 i 3) (pt (bb1 i))
def φ (i : ℕ) (x : Space) := (if i < nv1 then U x*g i x else 0)+o i x
def Φ (c : ℕ → ℝ) (x : Space) := ∑ i ∈ range nn1, c i*φ i x
def W (x : Space) := U x-T x+(ee1+ka1)-∑ A ∈ range 15, ep1 A*(1/‖x-Rn A‖^2)
def Q (A : ℕ) (s D : ℝ) := ∑ k ∈ range (qn1 A), qq1 A k*Ker (s+qs1 A k) D
def se (s : ℝ) := 1/√π/√(s+s)
lemma UV_e (i j) : UV1 i j=UU1 i j := …  -- left out, as it's much like another proof
lemma MN_e (j l) : MN1 j l=MM1 j l := …  -- left out, as it's much like another proof
variable (F : Facts)
include F
lemma pU : ∀ k < Un1, 0 < Ua1 k := fun k h => (F.2.2.2.2.2.2.2.2.2.2.2.2.2.2.1.1 k h).2
lemma pT : ∀ k < Tn1, 0 < Ta1 k := fun k h => (F.2.2.2.2.2.2.2.2.2.2.2.2.2.2.1.2.1 k h).2.1
lemma pV : ∀ k < Vn1, 0 < Va1 k := fun k h => (F.2.2.2.2.2.2.2.2.2.2.2.2.2.2.1.2.2.1 k h).2
lemma pb : ∀ i < nn1, 0 < bb1 i 3 := F.2.2.2.2.2.2.2.2.2.2.2.2.2.2.1.2.2.2.1
lemma pf {k} (h : k ∈ range nf1) : 0 < bb1 (nw1+k) 3 := pb F _ (Nat.add_lt_add_left (mem_range.1 h) _)
lemma pv (i) (h : i < nv1) : 0 < bb1 i 3 := pb F _ (by unfold nn1 nw1; omega)
lemma pz (i) (h : i < nz1) : 0 < bb1 (nv1+i) 3 := pb F _ (by unfold nn1 nw1; omega)
lemma dU : Dec U := (GS_n (pU F) _ _).d
lemma dT : Dec T := (GS_n (pT F) _ _).d
lemma sU (x) : ∑ A ∈ range 15, RS Un1 Uo1 Uc1 Ua1 A ‖x-Rn A‖=U x := RS_s (fun k h => (F.2.2.2.2.2.2.2.2.2.2.2.2.2.2.1.1 k h).1) _ _ _
lemma sT (x) : ∑ A ∈ range 15, RS Tn1 To1 Tc1 Ta1 A ‖x-Rn A‖=T x := RS_s (fun k h => (F.2.2.2.2.2.2.2.2.2.2.2.2.2.2.1.2.1 k h).1) _ _ _
lemma sV (x) : ∑ A ∈ range 15, RS Vn1 Vo1 Vc1 Va1 A ‖x-Rn A‖=V x := RS_s (fun k h => (F.2.2.2.2.2.2.2.2.2.2.2.2.2.2.1.2.2.1 k h).1) _ _ _
lemma pr (i) (h : i ≤ NR) : 0 ≤ rr i := by
  cases i; exact F.2.2.2.1.1.ge; exact (F.2.2.2.1.2.1 _ h).le
lemma pq {A k} (a : A < 15) (h : k ∈ range (qn1 A)) : 0 ≤ qq1 A k ∧ 0 < qs1 A k := (F.2.2.2.2.2.2.2.2.2.2.2.2.2.1.2.2 A a).2.2.2.2.2.2.1 k (mem_range.1 h)

-- Left out here: 11 repetitive declarations (radA, ptA, ptB, …, low).
end S1
def nuc (z : ℝ) : List (ℝ × Space) := (z,!₂[-0.854,-3.325,2.173])::base
lemma nuc_e (z) : nuc z=(List.range 15).map fun A => (ZZ z A,pt (RR A)) := by
  simp [nuc,base,List.range_succ,ZZ,pt,RR]
lemma ls (n : ℕ) (f : ℕ → ℝ) : ((List.range n).map f).sum=∑ i ∈ range n, f i := rfl
lemma nr (l : List (ℝ × Space)) (a) : nuclearRepulsion (l++[a])=nuclearRepulsion l+(l.map fun b => a.1*b.1/‖b.2-a.2‖).sum := by
  induction l with
  --> ⊢ nuclearRepulsion ([] ++ [a]) = nuclearRepulsion [] + (List.map (fun b => a.1 * b.1 / ‖b.2 - a.2‖) []).sum
  | nil => simp [nuclearRepulsion]
  --> b : ℝ × Space
  --> ih : nuclearRepulsion (l ++ [a]) = nuclearRepulsion l + (List.map (fun b => a.1 * b.1 / ‖b.2 - a.2‖) l).sum
  --> ⊢ nuclearRepulsion (b :: l ++ [a]) = nuclearRepulsion (b :: l) + (List.map (fun b => a.1 * b.1 / ‖b.2 - a.2‖) (b :: l)).sum
  | cons b l ih => simp [nuclearRepulsion,ih]; /-> ⊢ (List.map (fun m => b.1 * m.1 / ‖b.2 - m.2‖) l).sum + b.1 * a.1 / ‖b.2 - a.2‖ + (nuclearRepulsion l + (List.map (fun b => a.1 * b.1 / ‖b.2 - a.2‖) l).sum) = (List.map (fun m => b.1 * m.1 / ‖b.2 - m.2‖) l).sum + nuclearRepulsion l + (a.1 * b.1 / ‖b.2 - a.2‖ + (List.map (fun b => a.1 * b.1 / ‖b.2 - a.2‖) l).sum) -/ ring
lemma nr2 (n : ℕ) (f : ℕ → ℝ × Space) : nuclearRepulsion ((List.range n).map f)=∑ A ∈ range n, ∑ B ∈ range A, (f A).1*(f B).1/√(dd (f B).2 (f A).2) := by
  induction n with
  --> ⊢ nuclearRepulsion (List.map f (List.range 0)) = ∑ A ∈ range 0, …
  | zero => rfl
  --> ih : nuclearRepulsion (List.map f (List.range n)) = ∑ A ∈ range n, ∑ B ∈ range A, (f A).1 * (f B).1 / √(dd (f B).2 (f A).2)
  --> ⊢ nuclearRepulsion (List.map f (List.range (n + 1))) = ∑ A ∈ range (n + 1), …
  | succ n ih => rw [List.range_succ,List.map_append,List.map_singleton,nr,ih,sum_range_succ,List.map_map,ls]; /-> ⊢ ∑ A ∈ range n, … + ∑ i ∈ range n, ((fun b => (f n).1 * b.1 / ‖b.2 - (f n).2‖) ∘ f) i = ∑ x ∈ range n, ∑ B ∈ range x, (f x).1 * (f B).1 / √(dd (f B).2 (f x).2) + ∑ B ∈ range n, (f n).1 * (f B).1 / √(dd (f B).2 (f n).2) -/ simp [dd_n]
lemma pot_e (z) (X : Cf 56) : coulomb (nuc z) X+nuclearRepulsion (nuc z)=Pot z X := by
  rw [nuc_e,nr2,Pot]; refine congrArg₂ _ ?_ rfl
  --> ⊢ coulomb (List.map (fun A => (ZZ z A, pt (RR A))) (List.range 15)) X = ∑ i, (∑ j < i, 1 / ‖X i - X j‖ - Vn z (X i))
  simp only [coulomb,List.map_map,ls,Vn,mul_one_div]; /-> ⊢ ∑ x, (∑ j < x, 1 / ‖X x - X j‖ - ∑ i ∈ range 15, ((fun n => n.1 / ‖X x - n.2‖) ∘ fun A => (ZZ z A, pt (RR A))) i) = ∑ x, (∑ j < x, 1 / ‖X x - X j‖ - ∑ x_1 ∈ range 15, ZZ z x_1 / ‖X x - pt (RR x_1)‖) -/ rfl
lemma pot_a (z) (X : Cf 56) : Pot z X=(1-z)*Pot 0 X+z*Pot 1 X := by
  simp only [← pot_e,nuc,coulomb,nuclearRepulsion,List.map_cons,List.sum_cons,div_eq_mul_inv,mul_assoc,List.sum_map_mul_left,sum_sub_distrib,sum_add_distrib,← mul_sum]; ring
def en (z : ℝ) (ψ : Cf 56 → ℝ) := ∫ X, ed z ψ X
lemma en_a (z) {ψ} (h : St ψ) : en z ψ=(1-z)*en 0 ψ+z*en 1 ψ :=
  ((((hm (h.e 0)).c (1-z)).add ((hm (h.e 1)).c z)).ff fun X => by unfold ed; rw [pot_a z]; ring).e
lemma ge_e (l z) (h : ∀ X : Cf 56, coulomb l X+nuclearRepulsion l=Pot z X) : (molecule 56 28 l).groundEnergy=sInf (en z '' {ψ | St ψ}) := by
  have : (molecule 56 28 l).energy=en z := by
    funext ψ; refine integral_congr_ae (ae_of_all _ fun X => ?_)
    --> ψ : (Fin 56 → Space) → ℝ;  X : Fin 56 → Space
    --> ⊢ (fun x => kinetic (molecule 56 28 l).mass ψ x + (molecule 56 28 l).potential x * ψ x ^ 2) X = ed z ψ X
    simp only [molecule,h,kinetic,ed,← sum_div,Dv,ek]; /-> ⊢ (∑ i, ∑ i_1, (fderiv ℝ ψ X) (Pi.single i (EuclideanSpace.single i_1 1)) ^ 2) / (2 * 1) + Pot z X * ψ X ^ 2 = 1 / 2 * ∑ i, ∑ k, (fderiv ℝ ψ X) (Pi.single i (EuclideanSpace.single k 1)) ^ 2 + Pot z X * ψ X ^ 2 -/ ring
  rw [Particles.groundEnergy,this]; /-> ⊢ sInf (en z '' {ψ | (molecule 56 28 l).IsState ψ}) = sInf (en z '' {ψ | St ψ}) -/ rfl
theorem main : Facts → Claim (-5.9268) ∧ ¬Claim (17.4989) := by
  intro F
  --> F : Facts
  have U (E) (L : ∀ ψ : Cf 56 → ℝ, St ψ → E ≤ en 1 ψ) := (hf F.1 F.2.1 L).trans F.2.2.1
  --> U : ∀ (E : ℝ), (∀ (ψ : Cf 56 → ℝ), St ψ → E ≤ en 1 ψ) → E ≤ -571.9085
  have A {ψ} (h : St ψ) := (S0.low F h).trans_eq (en_a _ h)
  --> A : ∀ {ψ : Cf 56 → ℝ}, St ψ → -743.7830 ≤ (1 - zz0) * en 0 ψ + zz0 * en 1 ψ
  have B {ψ} (h : St ψ) := (S1.low F h).trans_eq (en_a _ h)
  --> B : ∀ {ψ : Cf 56 → ℝ}, St ψ → -669.9020 ≤ (1 - zz1) * en 0 ψ + zz1 * en 1 ψ
  unfold zz0 at A; unfold zz1 at B
  --> A : ∀ {ψ : Cf 56 → ℝ}, St ψ → -743.7830 ≤ (1 - -28) * en 0 ψ + -28 * en 1 ψ
  --> B : ∀ {ψ : Cf 56 → ℝ}, St ψ → -669.9020 ≤ (1 - 33 / 5) * en 0 ψ + 33 / 5 * en 1 ψ
  have ne : {ψ : Cf 56 → ℝ | St ψ}.Nonempty := by
    by_contra k; /-> k : ¬{ψ | St ψ}.Nonempty  ⊢ False -/ linarith [U 0 fun ψ h => (k ⟨ψ,h⟩).elim]
  have L0 {ψ} (h : St ψ) : sInf (en 0 '' {ψ | St ψ}) ≤ en 0 ψ := csInf_le ⟨-9999,by rintro _ ⟨ψ,h,rfl⟩; linarith [A h,B h]⟩ ⟨ψ,h,rfl⟩
  have L1 {ψ} (h : St ψ) : sInf (en 1 '' {ψ | St ψ}) ≤ en 1 ψ := csInf_le ⟨-9999,by rintro _ ⟨ψ,h,rfl⟩; linarith [A h,B h]⟩ ⟨ψ,h,rfl⟩
  have u := U _ fun _ => L1
  --> u : sInf (en 1 '' {ψ | St ψ}) ≤ -571.9085
  unfold Claim quantity
  --> ⊢ -5.9268 ≤ (molecule 56 28 base).groundEnergy - (molecule 56 28 ((1, !₂[-0.854, -3.325, 2.173]) :: base)).groundEnergy ∧ ¬17.4989 ≤ (molecule 56 28 base).groundEnergy - (molecule 56 28 ((1, !₂[-0.854, -3.325, 2.173]) :: base)).groundEnergy
  rw [ge_e base 0 fun X => by rw [← pot_e]; simp [nuc,coulomb,nuclearRepulsion],← nuc,ge_e _ 1 (pot_e 1)]
  --> ⊢ -5.9268 ≤ sInf (en 0 '' {ψ | St ψ}) - sInf (en 1 '' {ψ | St ψ}) ∧ ¬17.4989 ≤ sInf (en 0 '' {ψ | St ψ}) - sInf (en 1 '' {ψ | St ψ})
  have a : sInf (en 1 '' {ψ | St ψ})+(-5.9268) ≤ sInf (en 0 '' {ψ | St ψ}) := le_csInf (ne.image _) (by rintro _ ⟨ψ,h,rfl⟩; /-> ψ : Cf 56 → ℝ;  h : ψ ∈ {ψ | St ψ}  ⊢ sInf (en 1 '' {ψ | St ψ}) + -5.9268 ≤ en 0 ψ -/ linarith [A h,L1 h])
  have b : ((33/5-1)*sInf (en 0 '' {ψ | St ψ})+(-669.9020))/(33/5) ≤ sInf (en 1 '' {ψ | St ψ}) := le_csInf (ne.image _) (by rintro _ ⟨ψ,h,rfl⟩; /-> ψ : Cf 56 → ℝ;  h : ψ ∈ {ψ | St ψ}  ⊢ ((33 / 5 - 1) * sInf (en 0 '' {ψ | St ψ}) + -669.9020) / (33 / 5) ≤ en 1 ψ -/ linarith [B h,L0 h])
  constructor <;> linarith
```
